# The pass of BeH + Be → Be + BeH: bounds proved in Lean

## Problem

I want rigorous lower and upper bounds on the total energy, in hartree, at the top of the lowest collinear path for the reaction BeH + Be → Be + BeH. The nuclei stay on a line in the order Be, H, Be, while the two distances between neighbours change continuously from (2.5, 5.5) to (5.5, 2.5) bohr. The quantity is the infimum, over such paths, of the highest ground-state energy on the path. The Hamiltonian is the nonrelativistic Coulomb one, with point nuclei clamped at each geometry, and the energy includes their repulsion.

## Result

The exact value is between -30.36131 and -29.8247. The bounds differ by 1.8% of the size of the lower one.

## The claim in Lean 4

```lean
import Mathlib

open MeasureTheory

abbrev Space := EuclideanSpace ℝ (Fin 3)

/-- `N` quantum particles: their masses, their potential energy, and a condition on their wave function. -/
structure Particles (N : ℕ) where
  mass : Fin N → ℝ
  potential : (Fin N → Space) → ℝ
  Allowed : ((Fin N → Space) → ℝ) → Prop

def Particles.IsState {N : ℕ} (S : Particles N) (ψ : (Fin N → Space) → ℝ) : Prop :=
  ContDiff ℝ (⊤ : ℕ∞) ψ ∧ HasCompactSupport ψ ∧ S.Allowed ψ ∧ ∫ x, ψ x ^ 2 = 1

noncomputable def kinetic {N : ℕ} (mass : Fin N → ℝ) (ψ : (Fin N → Space) → ℝ)
    (x : Fin N → Space) : ℝ :=
  ∑ i, ∑ k, fderiv ℝ ψ x (Pi.single i (EuclideanSpace.single k 1)) ^ 2 / (2 * mass i)

noncomputable def Particles.energy {N : ℕ} (S : Particles N) (ψ : (Fin N → Space) → ℝ) : ℝ :=
  ∫ x, (kinetic S.mass ψ x + S.potential x * ψ x ^ 2)

noncomputable def Particles.groundEnergy {N : ℕ} (S : Particles N) : ℝ :=
  sInf (S.energy '' {ψ | S.IsState ψ})

/-- The Pauli principle for electrons, of which the first `up` have spin up and the rest spin down. -/
def Pauli {N : ℕ} (up : ℕ) (ψ : (Fin N → Space) → ℝ) : Prop :=
  ∀ i j : Fin N, i ≠ j → (i.val < up ↔ j.val < up) → ∀ x, ψ (x ∘ Equiv.swap i j) = -ψ x

/-- The Coulomb energy of electrons at `x`, among nuclei given as (charge, position). -/
noncomputable def coulomb {N : ℕ} (nuclei : List (ℝ × Space)) (x : Fin N → Space) : ℝ :=
  ∑ i, ((∑ j ∈ Finset.Iio i, 1 / ‖x i - x j‖) - (nuclei.map fun n => n.1 / ‖x i - n.2‖).sum)

/-- The Coulomb repulsion of the nuclei, with each pair counted once. -/
noncomputable def nuclearRepulsion : List (ℝ × Space) → ℝ
  | [] => 0
  | n :: rest => (rest.map fun m => n.1 * m.1 / ‖n.2 - m.2‖).sum + nuclearRepulsion rest

/-- `N` electrons, `up` of them with spin up, among fixed nuclei. -/
noncomputable def molecule (N up : ℕ) (nuclei : List (ℝ × Space)) : Particles N where
  mass _ := 1
  potential x := coulomb nuclei x + nuclearRepulsion nuclei
  Allowed := Pauli up

/-- The same particles, with a further condition on their wave function. -/
def Particles.restrict {N : ℕ} (S : Particles N) (P : ((Fin N → Space) → ℝ) → Prop) : Particles N :=
  { S with Allowed := fun ψ => S.Allowed ψ ∧ P ψ }

/-- The same particles, with `V` added to their potential energy. -/
def Particles.perturb {N : ℕ} (S : Particles N) (V : (Fin N → Space) → ℝ) : Particles N :=
  { S with potential := fun x => S.potential x + V x }

/-- The energy levels, by the min-max principle. They are counted from 0, with multiplicity. -/
noncomputable def Particles.level {N : ℕ} (S : Particles N) (k : ℕ) : ℝ :=
  sInf {E | ∃ ψ : Fin (k + 1) → (Fin N → Space) → ℝ, ∀ c : Fin (k + 1) → ℝ, ∑ a, c a ^ 2 = 1 →
    S.IsState (∑ a, c a • ψ a) ∧ S.energy (∑ a, c a • ψ a) ≤ E}

noncomputable def mean {N : ℕ} (f ψ : (Fin N → Space) → ℝ) : ℝ :=
  ∫ x, f x * ψ x ^ 2

/-- The value of `A` in the ground state, or its least value if there are several: the lower limit of
`A ψ` as the energy of `ψ` tends to the lowest. -/
noncomputable def Particles.groundValue {N : ℕ} (S : Particles N) (A : ((Fin N → Space) → ℝ) → ℝ) : ℝ :=
  sSup {a | ∃ ε > 0, ∀ ψ, S.IsState ψ → S.energy ψ ≤ S.groundEnergy + ε → a ≤ A ψ}

/-- The least height that `f` must reach on a continuous path from `a` to `b` within `D`. -/
noncomputable def mountainPass {X : Type} [TopologicalSpace X] (f : X → ℝ) (D : Set X) (a b : X) : ℝ :=
  sInf {height | JoinedIn {x ∈ D | f x ≤ height} a b}

noncomputable def energyAt (r : ℝ × ℝ) : ℝ :=
  (molecule 9 5 [(4, !₂[0, 0, -r.1]), (1, !₂[0, 0, 0]), (4, !₂[0, 0, r.2])]).groundEnergy

noncomputable def quantity : ℝ :=
  mountainPass energyAt {r | 0 < r.1 ∧ 0 < r.2} (2.5, 5.5) (5.5, 2.5)

def Claim (bound : ℝ) : Prop :=
  bound ≤ quantity
```

## Numerical facts

These assertions were checked in ball arithmetic. The proof assumes them, as the proposition `Facts` about exact real numbers, with their definitions in the namespace `Numerics`. A body of `...` stands for an array in the certificate.

```python
def urm(i:Nat,j:Nat)->Real: ...
def fas(i:Nat,j:Nat)->Real: ...
def gac(i:Nat,j:Nat)->Real: ...
def la(i:Nat,j:Nat)->Real: ...
def lx(i:Nat,j:Nat)->Real: ...
def ly(i:Nat,j:Nat)->Real: ...
def lz(i:Nat,j:Nat)->Real: ...
def Co(i:Nat,j:Nat)->Real: ...
def qc(i:Nat)->Real: ...
def qe(i:Nat)->Real: ...
def wc(i:Nat)->Real: ...
def we(i:Nat)->Real: ...
def cc()->Real: ...
def bd(i:Nat,j:Nat)->Real: ...
def be(i:Nat,j:Nat)->Real: ...
def bz(i:Nat)->Real: ...
def uc(i:Nat)->Real: ...
def ue(i:Nat)->Real: ...
def uz(i:Nat)->Real: ...
def eta(i:Nat)->Real: ...
def pc(i:Nat)->Real: ...
def pn(i:Nat)->Real: ...
def oZ(i:Nat,j:Nat)->Real: ...
def oY(i:Nat,j:Nat)->Real: ...
def oA(i:Nat,j:Nat)->Real: ...
def gs(i:Nat,j:Nat)->Real: ...
def ZC(i:Nat,j:Nat)->Real: ...
def zg(i:Nat,j:Nat)->Real: ...
def zn()->Real: ...
def zm()->Real: ...
def zq(i:Nat)->Real: ...
def zd(i:Nat)->Real: ...
def hc(i:Nat)->Real: ...
def he(i:Nat)->Real: ...
def uC(i:Nat,j:Nat,k:Nat)->Real: ...
def uw(i:Nat,j:Nat,k:Nat)->Real: ...
def uD(i:Nat)->Real: ...
def ud(i:Nat)->Real: ...
def wf(i:Nat)->Real: ...
def ws(i:Nat)->Real: ...
def upq(i:Nat,j:Nat)->Nat: ...
def ugg(i:Nat,j:Nat)->Nat: ...
def fan(i:Nat)->Nat: ...
def fai(i:Nat,j:Nat)->Nat: ...
def fam()->Nat: ...
def gan(i:Nat)->Nat: ...
def gam(i:Nat,j:Nat)->Nat: ...
def vrp(i:Nat)->Nat: ...
def vcl(i:Nat)->Nat: ...
def vnn()->Nat: ...
def cl(i:Nat)->Nat: ...
def ri(i:Nat)->Nat: ...
def rj(i:Nat)->Nat: ...
def ti(i:Nat)->Nat: ...
def tj(i:Nat)->Nat: ...
def tx(i:Nat,j:Nat)->Nat: ...
def nb()->Nat: ...
def bi(i:Nat)->Nat: ...
def bj(i:Nat)->Nat: ...
def br(i:Nat,j:Nat)->Nat: ...
def bg(i:Nat,j:Nat)->Nat: ...
def gl(i:Nat,j:Nat)->Nat: ...
def go(i:Nat,j:Nat)->Nat: ...
def ky(i:Nat)->Nat: ...
def yn(i:Nat)->Nat: ...
def yi(i:Nat,j:Nat)->Nat: ...
def pm(i:Nat)->Nat: ...
def sg(i:Nat)->Nat: ...
def zb(i:Nat,j:Nat,k:Nat)->Nat: ...
def npa()->Nat: ...
def un(i:Nat)->Nat: ...
bits=122
low=-30.36131
upp=-29.8247
def dl(i:Nat,j:Nat)->Real:
    return 1 if i==j else 0
def vo(p:Real)->Real:
    return sqrt(pi/p)**3
def smm(v:Real,e:Real,d:Real)->Real:
    f=1/(1+e*v)
    return f*sqrt(f)*exp(-(e*f*d))
def ds(f:Nat,i:Nat,j:Nat)->Real:
    return (lx(f,i)-lx(f,j))**2+(ly(f,i)-ly(f,j))**2+(lz(f,i)-lz(f,j))**2
def ovl(a:Real,b:Real,d:Real)->Real:
    return exp(-(a*b/(a+b))*d)*vo(a+b)
def kin(a:Real,b:Real,d:Real)->Real:
    return a*b/(a+b)*(3-2*(a*b/(a+b)*d))
def OV(f:Nat,i:Nat,j:Nat)->Real:
    return ovl(la(f,i),la(f,j),ds(f,i,j))
nf=npa()+1
assert all(0<la(f,i) for f in range(nf) for i in range(1568))
@table(nf,182,182)
def pS(f:Nat,i:Nat,j:Nat)->Real:
    return OV(f,i,j)
@table(nf,182,182)
def pV(f:Nat,i:Nat,j:Nat)->Real:
    return 1/(la(f,i)+la(f,j))
@table(nf,182,182)
def pX(f:Nat,i:Nat,j:Nat)->Real:
    return (la(f,i)*lx(f,i)+la(f,j)*lx(f,j))/(la(f,i)+la(f,j))
@table(nf,182,182)
def pY(f:Nat,i:Nat,j:Nat)->Real:
    return (la(f,i)*ly(f,i)+la(f,j)*ly(f,j))/(la(f,i)+la(f,j))
@table(nf,182,182)
def pZ(f:Nat,i:Nat,j:Nat)->Real:
    return (la(f,i)*lz(f,i)+la(f,j)*lz(f,j))/(la(f,i)+la(f,j))
def pD(f:Nat,i:Nat,j:Nat,k:Nat,l:Nat)->Real:
    return (pX(f,i,j)-pX(f,k,l))**2+(pY(f,i,j)-pY(f,k,l))**2+(pZ(f,i,j)-pZ(f,k,l))**2
assert all((ti(tx(i,j))==i and tj(tx(i,j))==j) or (ti(tx(i,j))==j and tj(tx(i,j))==i) for i in range(182) for j in range(182))
assert all(0<we(k) and 0<=wc(k) for k in range(12))
assert all(0<be(k,j) for k in range(2) for j in range(8))
def nC(k:Nat,j:Nat)->Real:
    return -(wc(k)/vo(2*we(k)+2*we(k))*bd(k,j)*vo(2*we(k)+be(k,j)))
def nE(k:Nat,j:Nat)->Real:
    return 2*we(k)*be(k,j)/(2*we(k)+be(k,j))
@table(91)
def Tc(t:Nat)->Real:
    return uc(t) if t<75 else nC((t-75)//8,(t-75)%8)
@table(91)
def Te(t:Nat)->Real:
    return ue(t) if t<75 else nE((t-75)//8,(t-75)%8)
@table(91)
def Tz(t:Nat)->Real:
    return uz(t) if t<75 else bz((t-75)%8)
assert all(0<Te(t) for t in range(91))
def rn(k:Nat)->Real:
    return 0.0000001*exp(k*0.0005)
def nG(o:Nat,n:Nat,a:Real,d:Real)->Real:
    return sum(uc(o+t)*(exp(-ue(o+t)*a**2)*(1-ue(o+t)*d)) for t in range(n))
def nW(a:Real,d:Real)->Real:
    return sum(wc(2+t)*(exp(-we(2+t)*a**2)*(1-we(2+t)*d)) for t in range(10))
def nL(o:Nat,n:Nat,Z:Real,ep:Real,et:Real,a:Real,b:Real,r:Real)->Real:
    return nG(o,n,a,(a+b)*(r-a))+Z*nW(a,(a+b)*(r-a))+et+ep*((3*a-2*r)/a**3)-Z*((a+b-r)/(a*b))
def no(m:Nat)->Nat:
    return 0 if m==0 else 27 if m==1 else 48
def nn(m:Nat)->Nat:
    return 21 if m==1 else 27
def nZ(m:Nat)->Real:
    return 1 if m==1 else 4
def nP(m:Nat)->Real:
    return 0.0000034 if m==1 else 0.0000028
def nz(m:Nat)->Real:
    return -2.5 if m==0 else 0 if m==1 else 5.5
assert all(0<=eta(m) and nZ(m)<=eta(m)*rn(62000) and all(0<=uc(no(m)+t) and 0<=ue(no(m)+t) and uz(no(m)+t)==nz(m) for t in range(nn(m))) for m in range(3))
assert all(all(0<=nL(no(m),nn(m),nZ(m),nP(m),eta(m),rn(k),rn(k+1),rn(k+j)) for k in range(62000) for j in range(2)) for m in range(3))
def rq(k:Nat)->Real:
    return 0.01*(exp(k*0.00001)-1)
def ww(s:Real)->Real:
    return sum(wc(k)*exp(-we(k)*s) for k in range(12))
def ql(a:Real,d:Real)->Real:
    return sum(exp(-qe(t)*a)*(qc(t)-abs(qc(t))*(qe(t)*d)**2) for t in range(9))-abs(sum(qc(t)*qe(t)*exp(-qe(t)*a) for t in range(9)))*d
def qk(q:Real,w:Real)->Real:
    return min(q,q*w-1)
assert all(0<=qe(t) for t in range(9))
assert all(0<qk(ql(rq(k)**2,rq(k+1)**2-rq(k)**2),1/rq(k+1)-ww(rq(k)**2)+cc()) for k in range(1400000))
assert 0<qk(sum(qc(t) if qe(t)==0 else -abs(qc(t))*exp(-qe(t)*rq(1400000)**2) for t in range(9)),cc()-ww(rq(1400000)**2))
def rh(k:Nat)->Real:
    return exp(k*0.00001)-1
def hG(s:Real)->Real:
    return sum(hc(t)*exp(-he(t)*s) for t in range(40))
assert all(0<=he(t) and (he(t)==0 or 0<=hc(t)) for t in range(40)) and hG(rh(1500000)**2)<=0
assert all(hG(rh(k)**2)<=1/(rh(k+1)+1) for k in range(1500000))
def xn(w:Nat)->Nat:
    return 402 if w==0 else 493
def xk(w:Nat)->Real:
    return 0.999928 if w==0 else 0.08
@table(2,493)
def xc(w:Nat,t:Nat)->Real:
    return (-pc(t) if w==0 else pc(t)*la(0,182+t)) if t<402 else -Tc(t-402)
@table(493)
def xe(t:Nat)->Real:
    return la(0,182+t) if t<402 else Te(t-402)
@table(493)
def xx(t:Nat)->Real:
    return lx(0,182+t) if t<402 else 0
@table(493)
def xy(t:Nat)->Real:
    return ly(0,182+t) if t<402 else 0
@table(493)
def xz(t:Nat)->Real:
    return lz(0,182+t) if t<402 else Tz(t-402)
em=exp(-30)
th=0.7123456789
def eup(d:Real)->Real:
    return em if 30<d else exp(-d)
def crude(c:Real,e:Real,x:Real,y:Real,z:Real,h:Real)->Real:
    return 0 if 0<=c else c*eup(e*(max(abs(x)-h,0)**2+max(abs(y)-h,0)**2+max(abs(z)-h,0)**2))
def tay(c:Real,e:Real,s:Real,h:Real)->Real:
    return 1-3*e*h**2 if 0<=c else exp(2*s)-2*s
def box(w:Nat,x:Real,y:Real,z:Real,h:Real)->Real:
    @table(xn(w))
    def s(t:Nat)->Real:
        return xe(t)*h*(abs(x-xx(t))+abs(y-xy(t))+abs(z-xz(t)))
    @table(xn(w))
    def v(t:Nat)->Real:
        return xc(w,t)*exp(-xe(t)*((x-xx(t))**2+(y-xy(t))**2+(z-xz(t))**2)) if s(t)<th else 0
    return xk(w)+sum(v(t)*tay(xc(w,t),xe(t),s(t),h) if s(t)<th else crude(xc(w,t),xe(t),x-xx(t),y-xy(t),z-xz(t),h) for t in range(xn(w)))-2*h*(abs(sum(v(t)*xe(t)*(x-xx(t)) for t in range(xn(w))))+abs(sum(v(t)*xe(t)*(y-xy(t)) for t in range(xn(w))))+abs(sum(v(t)*xe(t)*(z-xz(t)) for t in range(xn(w)))))
def ch(k:Nat,x:Real,h:Real)->Real:
    return x-h/2 if k==0 else x+h/2
def bad(d:Nat,w:Nat,x:Real,y:Real,z:Real,h:Real)->Nat:
    return 1 if d==0 else 0 if 0<box(w,x,y,z,h) else sum(bad(d-1,w,ch(k%2,x,h),ch(k//2%2,y,h),ch(k//4,z,h),h/2) for k in range(8))
assert all(0<xe(t) and abs(xx(t))<=16 and abs(xy(t))<=16 and abs(xz(t))<=16 for t in range(493))
assert all(sum(abs(xc(w,t))*exp(-xe(t)*240**2) for t in range(xn(w)))<=xk(w) and bad(40,w,0,0,0,256)==0 for w in range(2))
ka=0.999928
@table(91,91)
def Vc(k:Nat,l:Nat)->Real:
    return Tc(k)*Tc(l)*exp(-(Te(k)*Te(l)/(Te(k)+Te(l)))*(Tz(k)-Tz(l))**2)
@table(91,91)
def Ve(k:Nat,l:Nat)->Real:
    return Te(k)+Te(l)
@table(91,91)
def Vz(k:Nat,l:Nat)->Real:
    return (Te(k)*Tz(k)+Te(l)*Tz(l))/(Te(k)+Te(l))
def uu(k:Nat,l:Nat,v:Real,r:Real,z:Real)->Real:
    return Vc(k,l)*smm(v,Ve(k,l),r+(z-Vz(k,l))**2)
def ku(a:Real,b:Real,e:Real,d:Real,u:Real,v:Real)->Real:
    return 3*a-2*a**2*((b*(b+e)*d+e*(b+e)*u-b*e*v)/(a+b+e)**2+3/2/(a+b+e))
def hint(w:Nat,a:Real,b:Real,y:Real,z:Real,r:Real,s:Real,o:Real)->Real:
    d=r+s-2*o+(y-z)**2
    R=(a**2*r+b**2*s+2*a*b*o)/(a+b)**2
    Z=(a*y+b*z)/(a+b)
    v=1/(a+b)
    m=a*b/(a+b)
    return ovl(a,b,d)*(ka*kin(a,b,d)-sum(Tc(t)*smm(v,Te(t),R+(Z-Tz(t))**2) for t in range(91)) if w==0 else ka**2*(m**2*(15-20*(m*d)+4*(m*d)**2))-ka*sum(Tc(t)*(smm(v,Te(t),R+(Z-Tz(t))**2)*(ku(a,b,Te(t),d,r+(y-Tz(t))**2,s+(z-Tz(t))**2)+ku(b,a,Te(t),d,s+(z-Tz(t))**2,r+(y-Tz(t))**2))) for t in range(91))+sum(uu(k,k,v,R,Z)+2*sum(uu(k,l,v,R,Z) for l in range(k)) for k in range(91)))
@table(91,91)
def Vab(k:Nat,l:Nat)->Real:
    return abs(Vc(k,l))
def uv(k:Nat,l:Nat,v:Real,r:Real,z:Real,c:Real)->Real:
    return 0 if Vab(k,l)<c else uu(k,l,v,r,z)
def uS(v:Real,r:Real,z:Real,c:Real)->Real:
    return sum(uv(k,k,v,r,z,c)+2*sum(uv(k,l,v,r,z,c) for l in range(k)) for k in range(91))
def hin2(w:Nat,a:Real,b:Real,y:Real,z:Real,r:Real,s:Real,o:Real)->Real:
    d=r+s-2*o+(y-z)**2
    R=(a**2*r+b**2*s+2*a*b*o)/(a+b)**2
    Z=(a*y+b*z)/(a+b)
    v=1/(a+b)
    m=a*b/(a+b)
    return ovl(a,b,d)*(ka*kin(a,b,d)-sum(Tc(t)*smm(v,Te(t),R+(Z-Tz(t))**2) for t in range(91)) if w==0 else ka**2*(m**2*(15-20*(m*d)+4*(m*d)**2))-ka*sum(Tc(t)*(smm(v,Te(t),R+(Z-Tz(t))**2)*(ku(a,b,Te(t),d,r+(y-Tz(t))**2,s+(z-Tz(t))**2)+ku(b,a,Te(t),d,s+(z-Tz(t))**2,r+(y-Tz(t))**2))) for t in range(91))+uS(v,R,Z,0.0000000000000000000005/(abs(ovl(a,b,d))+0.0000000000000000000000000000000000000001) if 0<v else 0))
def dt(i:Nat,j:Nat)->Real:
    return lx(0,i)*lx(0,j)+ly(0,i)*ly(0,j)
def hij(w:Nat,i:Nat,j:Nat)->Real:
    return hin2(w,la(0,i),la(0,j),lz(0,i),lz(0,j),dt(i,i),dt(j,j),dt(i,j))
def cx(i:Nat,j:Nat)->Nat:
    return cl(i*(i+1)//2+j)
assert all(la(0,ri(cx(i,j)))==la(0,i) and la(0,rj(cx(i,j)))==la(0,j) and lz(0,ri(cx(i,j)))==lz(0,i) and lz(0,rj(cx(i,j)))==lz(0,j) and dt(ri(cx(i,j)),ri(cx(i,j)))==dt(i,i) and dt(rj(cx(i,j)),rj(cx(i,j)))==dt(j,j) and dt(ri(cx(i,j)),rj(cx(i,j)))==dt(i,j) for i in range(1568) for j in range(i+1))
assert all(0<=pc(t) and 0<pn(t) for t in range(402))
assert psd(64,lambda p,q:dl(p,q)-sum(Co(p,i)*sum(Co(q,j)*pS(0,i,j) for j in range(182)) for i in range(182)))
@table(224968,2)
def hcl(c:Nat,w:Nat)->Real:
    return hij(w,ri(c),rj(c))
def h0(w:Nat,i:Nat,j:Nat)->Real:
    return hcl(cx(i,j),w) if j<=i else hcl(cx(j,i),w)
@table(584,1568)
def mS(i:Nat,j:Nat)->Real:
    return OV(0,i,j)
@table(1568,1568)
def mH(i:Nat,j:Nat)->Real:
    return h0(0,i,j)+0.08*OV(0,i,j)
@table(1568,1568)
def mB(i:Nat,j:Nat)->Real:
    return h0(1,i,j)+0.215*h0(0,i,j)+0.0108*OV(0,i,j)+(0.00000000000001568 if i==j else 0)
@table(466,584)
def mF(k:Nat,i:Nat)->Real:
    return (Co(k,i) if i<182 else 0) if k<64 else (pn(k-64) if i==182+(k-64) else 0)
@table(402)
def mr(t:Nat)->Real:
    return pc(t)*(la(0,182+t)/vo(la(0,182+t)))
@table(466,584)
def FY(k:Nat,i:Nat)->Real:
    return sum(oY(k,l)*mF(l,i) for l in range(466))
@table(466,1568)
def BZ(k:Nat,i:Nat)->Real:
    return sum(oZ(k,j)*mB(i,j) for j in range(1568))
@table(466,584)
def HZ(k:Nat,i:Nat)->Real:
    return sum(oZ(k,j)*mH(i,j) for j in range(1568))
@table(466,584)
def SY(k:Nat,i:Nat)->Real:
    return sum(FY(k,j)*mS(i,j) for j in range(584))
@table(466,402)
def mV(k:Nat,t:Nat)->Real:
    return dl(k,64+t)/pn(t)-sum(oZ(k,j)*mS(182+t,j) for j in range(1568))
def mA(k:Nat,l:Nat)->Real:
    return (oA(k,l) if l<64 else 0) if k<64 else 0
def mN(k:Nat,l:Nat)->Real:
    return sum(FY(k,i)*SY(l,i) for i in range(584))-2*sum(FY(k,i)*HZ(l,i) for i in range(584))+sum(oZ(k,i)*BZ(l,i) for i in range(1568))
assert psd(466,lambda k,l:2*oY(k,l)-sum(mr(t)*(mV(k,t)*mV(l,t)) for t in range(402))-200/11*mN(k,l)-mA(k,l))
def k4(w:Nat,p:Nat,q:Nat,r:Nat,s:Nat)->Nat:
    return min(min(((p*64+q)*64+r)*64+s,((q*64+p)*64+s)*64+r),min(((r*64+s)*64+p)*64+q,((s*64+r)*64+q)*64+p)) if w==0 else min(((p*64+q)*64+r)*64+s,((r*64+s)*64+p)*64+q)
def k8(w:Nat,p:Nat,q:Nat,r:Nat,s:Nat)->Nat:
    return min(k4(w,p,q,r,s),k4(w,pm(p),pm(q),pm(r),pm(s)))
def kb(w:Nat,t:Nat)->Nat:
    return 1 if ky(t//4096)==ky(t%4096) and k8(w,t//262144,t//4096%64,t//64%64,t%64)==t else 0
@table(2,16777216)
def rk(w:Nat,t:Nat)->Nat:
    return 0 if t==0 else rk(w,t-1)+kb(w,t)
def zv(w:Nat,k:Nat)->Real:
    n=sum(zb(w,b,k)*256**b for b in range(5))
    return zq(w)*(real(n//2) if n%2==0 else -real(n//2))
def zw(w:Nat)->Nat:
    return 0 if w%3==0 else 1
def ZZ(w:Nat,p:Nat,q:Nat,r:Nat,s:Nat)->Real:
    return zv(w,rk(zw(w),k8(zw(w),p,q,r,s)))*(1 if k8(zw(w),p,q,r,s)==k4(zw(w),p,q,r,s) or (sg(p)+sg(q)+sg(r)+sg(s))%2==0 else -1)+(zd(w) if p==r and q==s else 0) if ky(p*64+q)==ky(r*64+s) else 0
assert all(psd(4096,lambda i,j:ZZ(w,i//64,i%64,j//64,j%64)) for w in range(3))
assert psd(64,lambda i,j:ZC(i,j)) and 0<=zn() and 0<=zm()
assert psd(64,lambda a,b:oA(a,b)-(sum(ZZ(0,k,a,b,k)+ZZ(0,a,k,k,b)-2*ZZ(0,k,a,k,b)-2*ZZ(0,a,k,b,k)+ZZ(1,k,a,k,b)+3/2*ZZ(2,k,a,k,b) for k in range(64))-sum(zg(k,l)*(ZZ(1,k,l,a,b)+ZZ(1,a,b,k,l)) for k in range(64) for l in range(64))+8*ZC(a,b)-(16*zn()+zm())*dl(a,b)))
E0=-(sum(4*ZZ(0,p,q,p,q)-2*ZZ(0,p,q,q,p) for p in range(64) for q in range(64))+sum(ZZ(1,p,q,r,s)*(zg(p,q)*zg(r,s)) for p in range(64) for q in range(64) for r in range(64) for s in range(64))+72*zn()+9*zm())
def kN(k:Nat)->Real:
    return wc(k)/vo(2*we(k)+2*we(k))*sum(bd(k,i)*sum(bd(k,j)*ovl(be(k,i),be(k,j),(bz(i)-bz(j))**2) for j in range(8)) for i in range(8))
def kF(k:Nat)->Real:
    return wc(k)*sum(nZ(i)*sum(nZ(j)*exp(-we(k)*(nz(i)-nz(j))**2) for j in range(3)) for i in range(3))
K0=4/2.5+2+4/5.5-36*cc()-4.5*ww(0)-(sum(kN(k) for k in range(2))+sum(kF(2+k) for k in range(10)))/2-9*sum(eta(m) for m in range(3))
assert low<=show(E0+K0-9*0.135)
assert all(all(gl(g,i)<182 and la(0,gl(g,i))==la(0,i) and all(ds(0,gl(g,i),gl(g,j))==ds(0,i,j) and (i==j or gl(g,i)!=gl(g,j)) for j in range(182)) and all(Co(p,i)==gs(g,p)*Co(go(g,p),gl(g,i)) for p in range(64)) for i in range(182)) for g in range(8))
assert all(bg(i,j)<8 and ((bi(br(i,j))==gl(bg(i,j),i) and bj(br(i,j))==gl(bg(i,j),j)) or (bi(br(i,j))==gl(bg(i,j),j) and bj(br(i,j))==gl(bg(i,j),i))) for i in range(182) for j in range(182))
def qf(v:Real,d:Real)->Real:
    return sum(qc(t)*smm(v,qe(t),d) for t in range(9))
def er(i:Nat,j:Nat,k:Nat,l:Nat)->Real:
    return pS(0,i,j)*pS(0,k,l)*qf(pV(0,i,j)+pV(0,k,l),pD(0,i,j,k,l))
assert all(all(fai(gam(s,a),0)<182 and all(fai(gam(s,a),u)<182 for u in range(fan(gam(s,a)))) for a in range(gan(s))) and all(Co(s,l)==sum(gac(s,a)*sum(fas(gam(s,a),u)*dl(fai(gam(s,a),u),l) for u in range(fan(gam(s,a)))) if gam(s,a)<fam() else gac(s,a)*dl(fai(gam(s,a),0),l) for a in range(gan(s))) for l in range(182)) for s in range(64))
assert all(go(g,s)<64 for g in range(8) for s in range(64))
def vsum(t:Nat)->Real:
    return la(0,ti(t))+la(0,tj(t))
assert all(vsum(vrp(vcl(t)))==vsum(t) for t in range(16653))
@table(vnn())
def vv(a:Nat)->Real:
    return 1/vsum(vrp(a))
@table(vnn(),vnn(),9)
def qA(a:Nat,b:Nat,t:Nat)->Real:
    f=1/(1+qe(t)*(vv(a)+vv(b)))
    return qc(t)*(f*sqrt(f))
@table(vnn(),vnn(),9)
def qB(a:Nat,b:Nat,t:Nat)->Real:
    return -(qe(t)*(1/(1+qe(t)*(vv(a)+vv(b)))))
def qF(a:Nat,b:Nat,d:Real)->Real:
    return sum(qA(a,b,t)*exp(qB(a,b,t)*d) for t in range(9))
def eF(i:Nat,j:Nat,k:Nat,l:Nat,a:Nat,b:Nat)->Real:
    return pS(0,i,j)*pS(0,k,l)*qF(a,b,pD(0,i,j,k,l)) if vsum(vrp(a))==la(0,i)+la(0,j) and vsum(vrp(b))==la(0,k)+la(0,l) else er(i,j,k,l)
@table(nb(),16653)
def Q0(b:Nat,t:Nat)->Real:
    return eF(bi(b),bj(b),ti(t),tj(t),vcl(tx(bi(b),bj(b))),vcl(t))
@table(nb(),182,fam())
def Q1a(b:Nat,k:Nat,m:Nat)->Real:
    return sum(fas(m,u)*Q0(b,tx(k,fai(m,u))) for u in range(fan(m)))
@table(nb(),182,64)
def Q1(b:Nat,k:Nat,s:Nat)->Real:
    return sum(gac(s,a)*Q1a(b,k,gam(s,a)) if gam(s,a)<fam() else gac(s,a)*Q0(b,tx(k,fai(gam(s,a),0))) for a in range(gan(s)))
@table(nb(),64,fam())
def Q2a(b:Nat,s:Nat,m:Nat)->Real:
    return sum(fas(m,u)*Q1(b,fai(m,u),s) for u in range(fan(m)))
@table(nb(),64,64)
def Q2(b:Nat,s:Nat,q:Nat)->Real:
    return sum(gac(q,a)*Q2a(b,s,gam(q,a)) if gam(q,a)<fam() else gac(q,a)*Q1(b,fai(gam(q,a),0),s) for a in range(gan(q)))
def Q3(q:Nat,s:Nat,i:Nat,j:Nat)->Real:
    return gs(bg(i,j),q)*gs(bg(i,j),s)*Q2(br(i,j),go(bg(i,j),s),go(bg(i,j),q))
@table(2080,16653)
def Q4(t:Nat,u:Nat)->Real:
    return Q3(ti(t),tj(t),ti(u),tj(u))
@table(2080,182,fam())
def Q5a(t:Nat,i:Nat,m:Nat)->Real:
    return sum(fas(m,u)*Q4(t,tx(i,fai(m,u))) for u in range(fan(m)))
@table(2080,182,64)
def Q5(t:Nat,i:Nat,r:Nat)->Real:
    return sum(gac(r,a)*Q5a(t,i,gam(r,a)) if gam(r,a)<fam() else gac(r,a)*Q4(t,tx(i,fai(gam(r,a),0))) for a in range(gan(r)))
@table(2080,2080)
def Q6(t:Nat,u:Nat)->Real:
    return sum(Co(ti(u),i)*Q5(t,i,tj(u)) for i in range(182))
def QQ(i:Nat,j:Nat)->Real:
    return Q6(tx(i%64,j%64),tx(i//64,j//64))
@table(4096,4096)
def Qm(i:Nat,j:Nat)->Real:
    return QQ(i,j)+0.000000000001*dl(i,j) if ky(i)==ky(j) else 0
assert psd(4096,lambda i,j:Qm(i,j)-QQ(i,j))
def yj(i:Nat,k:Nat)->Nat:
    return yi(ky(i),k)
assert all(yj(i,k)<4096 and ky(yj(i,k))==ky(i) for i in range(4096) for k in range(yn(ky(i))))
@table(4096,yn(0))
def YY(i:Nat,k:Nat)->Real:
    return ZZ(3,i//64,i%64,yj(i,k)//64,yj(i,k)%64)
@table(4096,4096)
def QY(j:Nat,a:Nat)->Real:
    return sum(YY(j,k)*Qm(a,yj(j,k)) for k in range(yn(ky(j)))) if ky(a)==ky(j) else 0
@table(4096,4096)
def WW(i:Nat,j:Nat)->Real:
    return sum(YY(i,k)*(QY(j,yj(i,k))-2) if yj(i,k)==j else YY(i,k)*QY(j,yj(i,k)) for k in range(yn(ky(i)))) if ky(i)==ky(j) else 0
def R2(p:Nat,q:Nat,r:Nat,s:Nat)->Real:
    return -WW(p*64+q,r*64+s)/2-ZZ(0,p,q,r,s)-ZZ(1,r,p,q,s)+ZZ(2,s,p,q,r)+ZZ(2,r,p,q,s)/2+dl(q,s)*ZC(p,r)-zn()*dl(p,r)*dl(q,s)
assert psd(4096,lambda i,j:R2(i//64,i%64,j//64,j%64)+R2(i%64,i//64,j%64,j//64))
@table(nf,45,45)
def uG(f:Nat,p:Nat,q:Nat)->Real:
    return sum(uC(f,p,i)*sum(uC(f,q,j)*pS(f,i,j) for j in range(74)) for i in range(74))
@table(45,npa(),45)
def uO(p:Nat,f:Nat,i:Nat)->Real:
    return dl(p,i)-sum(sum(uO(q,f,j)*uG(f+1,p,j) for j in range(45))/sum(uO(q,f,j)*uG(f+1,q,j) for j in range(45))*uO(q,f,i) for q in range(p))
@table(npa(),45)
def uN(f:Nat,p:Nat)->Real:
    return sum(uO(p,f,j)*uG(f+1,p,j) for j in range(45))
@table(npa(),45,74)
def oC(f:Nat,p:Nat,i:Nat)->Real:
    return sum(uO(p,f,j)*uC(f+1,j,i) for j in range(45))/sqrt(uN(f,p))
def wN(f:Nat,g:Nat)->Real:
    return sum(uw(f,g,a)**2 for a in range(9))
@table(npa(),5,9)
def oc(f:Nat,g:Nat,a:Nat)->Real:
    return uw(f,g,a)/sqrt(wN(f,g))
assert all(all(0<uN(f,p) for p in range(45)) and all(0<wN(f,g) for g in range(5)) and all(a==0 or uw(f,4,a)==0 for a in range(9)) and 0<ud(f) and 0<uD(f) for f in range(npa()))
sp=2/sqrt(pi)
def boo(v:Real,d:Real)->Real:
    return sp/sqrt(v)*boys(0,d/v)
def ec(f:Nat,i:Nat,j:Nat,k:Nat,l:Nat)->Real:
    return pS(f,i,j)*pS(f,k,l)*boo(pV(f,i,j)+pV(f,k,l),pD(f,i,j,k,l))
def usa(f:Nat,t:Nat)->Real:
    return la(f,ti(t))+la(f,tj(t))
def usx(f:Nat,t:Nat)->Real:
    return la(f,ti(t))*lx(f,ti(t))+la(f,tj(t))*lx(f,tj(t))
def usy(f:Nat,t:Nat)->Real:
    return la(f,ti(t))*ly(f,ti(t))+la(f,tj(t))*ly(f,tj(t))
def usz(f:Nat,t:Nat)->Real:
    return la(f,ti(t))*lz(f,ti(t))+la(f,tj(t))*lz(f,tj(t))
assert all(urm(g,0)**2+urm(g,2)**2==1 and urm(g,1)**2+urm(g,3)**2==1 and urm(g,0)*urm(g,1)+urm(g,2)*urm(g,3)==0 for g in range(8))
@table(nf,8,2775)
def uok(f:Nat,g:Nat,t:Nat)->Nat:
    return 1 if 0<f and g<8 and usa(f,upq(g,t))==usa(f,t) and usz(f,upq(g,t))==usz(f,t) and usx(f,upq(g,t))==urm(g,0)*usx(f,t)+urm(g,1)*usy(f,t) and usy(f,upq(g,t))==urm(g,2)*usx(f,t)+urm(g,3)*usy(f,t) else 0
def ubo(f:Nat,t:Nat,u:Nat)->Real:
    return boo(pV(f,ti(t),tj(t))+pV(f,ti(u),tj(u)),pD(f,ti(t),tj(t),ti(u),tj(u)))
def Vee(f:Nat)->Real:
    @table(2775,2775)
    def b0(t:Nat,u:Nat)->Real:
        return ubo(f+1,t,u) if u<=t and ugg(t,u)==0 else 0
    def b1(t:Nat,u:Nat)->Real:
        return b0(t,u) if u<=t and ugg(t,u)==0 else ubo(f+1,t,u)
    def b2(t:Nat,u:Nat)->Real:
        return b1(t,u) if u<=t else b1(u,t)
    def b3(g:Nat,t:Nat,u:Nat)->Real:
        return b2(upq(g,t),upq(g,u)) if uok(f+1,g,t)==1 and uok(f+1,g,u)==1 else ubo(f+1,t,u)
    @table(2775,2775)
    def e0(t:Nat,u:Nat)->Real:
        return pS(f+1,ti(t),tj(t))*pS(f+1,ti(u),tj(u))*b3(ugg(t,u),t,u) if u<=t else 0
    @table(2775,2775)
    def e1(t:Nat,u:Nat)->Real:
        return e0(t,u) if u<=t else e0(u,t)
    @table(2775,74,45)
    def e2(t:Nat,k:Nat,q:Nat)->Real:
        return sum(oC(f,q,l)*e1(t,tx(k,l)) for l in range(74))
    @table(2775,45)
    def e3(t:Nat,q:Nat)->Real:
        return sum(oC(f,q,k)*e2(t,k,q) for k in range(74))
    @table(74,74,45)
    def e4(i:Nat,k:Nat,q:Nat)->Real:
        return sum(oC(f,q,j)*e2(tx(i,j),k,q) for j in range(74))
    @table(45,45)
    def J(p:Nat,q:Nat)->Real:
        return sum(oC(f,p,i)*sum(oC(f,p,j)*e3(tx(i,j),q) for j in range(74)) for i in range(74))
    @table(45,45)
    def K(p:Nat,q:Nat)->Real:
        return sum(oC(f,p,i)*sum(oC(f,p,k)*e4(i,k,q) for k in range(74)) for i in range(74))
    return sum(0 if i==j else sum(oc(f,i%5,a)*oc(f,i%5,b)*K(i%5*9+a,i%5*9+b) if i%5==j%5 else oc(f,i%5,a)**2*oc(f,j%5,b)**2*(J(i%5*9+a,j%5*9+b)-dl(i//5,j//5)*K(i%5*9+a,j%5*9+b)) for a in range(9) for b in range(9)) for i in range(9) for j in range(9))/2
@table(6)
def Va(f:Nat)->Real:
    return Vee(f)
@table(npa()-6)
def Vb(f:Nat)->Real:
    return Vee(f+6)
@table(npa(),74,74)
def De(f:Nat,i:Nat,j:Nat)->Real:
    return sum(oc(f,m%5,a)**2*(oC(f,m%5*9+a,i)*oC(f,m%5*9+a,j)) for m in range(9) for a in range(9))*pS(f+1,i,j)
def pA(f:Nat,i:Nat,j:Nat,z:Real)->Real:
    return pX(f,i,j)**2+pY(f,i,j)**2+(pZ(f,i,j)-z)**2
def Vn(f:Nat,z:Real)->Real:
    return sum(De(f,i,j)*boo(pV(f+1,i,j),pA(f+1,i,j,z)) for i in range(74) for j in range(74))
def Vh(f:Nat,z:Real)->Real:
    return sum(De(f,i,j)*sum(hc(t)/ud(f)*smm(pV(f+1,i,j),he(t)/ud(f)**2,pA(f+1,i,j,z)) for t in range(40)) for i in range(74) for j in range(74))
@table(npa())
def uT(f:Nat)->Real:
    return sum(De(f,i,j)*kin(la(f+1,i),la(f+1,j),ds(f+1,i,j)) for i in range(74) for j in range(74))
@table(npa())
def uV(f:Nat)->Real:
    return (Va(f) if f<6 else Vb(f-6))-4*Vn(f,0)-4*Vn(f,uD(f))+16/uD(f)
def zz(f:Nat,k:Nat)->Real:
    return min(wf(f),wf(f+1))*uD(f)+2*k*ud(f)
def uE(f:Nat,k:Nat)->Real:
    v=uV(f)+max(4/zz(f,k)+4/(uD(f)-zz(f,k)),4/zz(f,k+1)+4/(uD(f)-zz(f,k+1)))-Vh(f,zz(f,k)+ud(f))
    return max((ws(f)*uD(f))**2*uT(f)+ws(f)*uD(f)*v,(ws(f+1)*uD(f))**2*uT(f)+ws(f+1)*uD(f)*v)
assert all(0<=uT(f) and max(wf(f),wf(f+1))*uD(f)<zz(f,un(f)) and all(zz(f,k+1)<uD(f) and show(uE(f,k))<=upp-0.0000001 for k in range(un(f))) for f in range(npa()))
assert all(0<wf(f) and wf(f)<1 and 0<ws(f) for f in range(nf)) and wf(0)==0.5 and wf(npa())==0.3125 and ws(npa())==0.125 and 0<npa()
```

The certificate's arrays, by value or by size: la: 12 × 1568; lx: 12 × 1568; ly: 12 × 1568; lz: 12 × 1568; Co: 64 × 182; qc: 9; qe: 9; wc: 12; we: 12; cc = 0.003; bd: 2 × 8; be: 2 × 8; bz = [-2.5, 5.5, -2.5, 5.5, 0.0, -4.5, 2.0, 7.0]; uc: 91; ue: 91; uz: 91; eta = [0.0013121199086697074, 0.00032801658120372814, 0.0013121199086697074]; pc: 402; pn: 402; oZ: 466 × 1568; oY: 466 × 466; oA: 64 × 64; gs: 8 × 64; gl: 8 × 182; go: 8 × 64; cl: 1230096; ri: 224968; rj: 224968; ti: 16653; tj: 16653; tx: 182 × 182; nb = 4150; bi: 4150; bj: 4150; br: 182 × 182; bg: 182 × 182; ky: 4096; yn = [1452, 988, 988, 668]; yi: 4 × 1452; pm: 64; sg: 64; fan: 176; fai: 176 × 4; fas: 176 × 4; fam = 130; gan: 64; gam: 64 × 80; gac: 64 × 80; vrp: 190; vcl: 16653; vnn = 190; hc: 40; he: 40; uC: 12 × 45 × 74; uw: 11 × 5 × 9; uD: 11; ud = [5e-05, 0.00013, 0.0004, 0.0011, 0.0011, 0.0011, 0.0011, 0.0011, 0.0011, 0.0011, 0.0011]; un = [243, 252, 113, 45, 65, 74, 78, 79, 66, 69, 7]; wf: 12; ws: 12; npa = 11; zb: 4 × 5 × 1465732; zq = [2e-10, 8e-09, 8e-09, 2e-06]; zd = [4.9776490564356684e-09, 1.5504245558804318e-07, 1.5808342662609362e-07, 0.0]; ZC: 64 × 64; zg: 64 × 64; zn = 0.02396754162720365; zm = 0.0033050143553167745; upq: 8 × 2775; urm: 8 × 4; ugg: 2775 × 2775.

The calls to `show` printed:

```text
[-30.34682096028169556905826 +/- 3.12e-24]
[-29.82557909686247080879848 +/- 1.03e-23]
[-29.82590204460016352048174 +/- 8.74e-24]
[-29.82516240937668498504977 +/- 1.26e-23]
[-29.82534855290669639218163 +/- 3.16e-23]
[-29.82559228085260841716130 +/- 1.36e-23]
[-29.82590081026190617519473 +/- 1.24e-23]
[-29.82523049085512134971519 +/- 1.51e-23]
[-29.82552417272410066416542 +/- 2.72e-23]
[-29.82560534862838862987243 +/- 1.32e-23]
[-29.82589955753507546431668 +/- 1.08e-23]
[-29.82529752038093390083990 +/- 1.70e-23]
[-29.82569162822421876590144 +/- 3.14e-23]
[-29.82561830011650219268143 +/- 1.36e-23]
[-29.82589828641760853876595 +/- 1.26e-23]
[-29.82536349569124620255364 +/- 1.69e-23]
[-29.82563113524382082519096 +/- 1.29e-23]
[-29.82589699690745126919296 +/- 1.13e-23]
[-29.82542841452965675060566 +/- 1.26e-23]
[-29.82585087415155910345486 +/- 3.07e-23]
…
[-29.83179880099547423270918 +/- 3.84e-24]
[-29.83172220205817608520444 +/- 7.04e-24]
[-29.83163707405429127197592 +/- 3.18e-24]
[-29.83154345622825292758430 +/- 5.63e-24]
[-29.83144138958181009940077 +/- 4.52e-24]
[-29.83133091680895024253890 +/- 6.90e-24]
[-29.83121208222807563690815 +/- 3.39e-24]
[-29.83108493171171535538122 +/- 4.50e-24]
[-29.83094951261406066692213 +/- 6.14e-24]
[-29.83080587369661626548573 +/- 4.23e-24]
[-29.83065406505226248160981 +/- 6.67e-24]
[-29.83049413802802467976571 +/- 4.16e-24]
[-29.83032614514684540486275 +/- 2.30e-24]
[-29.83015014002865256252101 +/- 4.39e-24]
[-29.82996617731101305827028 +/- 5.48e-24]
[-29.82977431256965594993700 +/- 3.33e-24]
[-29.82957460223914236417762 +/- 4.50e-24]
[-29.82936710353395128015394 +/- 5.84e-24]
[-29.82915187437024088605916 +/- 6.86e-24]
[-29.82892897328853466935074 +/- 5.67e-24]
```

## Proof

Comments that start with `-->` or `/->` are Lean's own output: what is new in the first goal and its hypotheses before the next tactic, apart from very long entries. In them, … is a subterm that hasn't changed since that goal or hypothesis was last shown.

```lean
-- Left out here: 21 repetitive declarations (la, tx, w, …, R1).
lemma Facts.low (H:Facts):  (Numerics.«low» ≤ (((Numerics.«E0» + Numerics.«K0») - ((9 : ℝ) * (0.135 : ℝ))))):=H.2.2.2.2.2.2.2.2.2.2.2.2.2.2.2.2.2.2.2.2.2.1

-- Left out here: 12 repetitive declarations (g, b, fa, …, u3).
noncomputable section
open MeasureTheory Real Finset Filter Topology
namespace P
@[fun_prop] structure Bc {X:Type} [TopologicalSpace X] (f:X→ℝ):Prop where
  c:Continuous f
  b:∃C,∀x,‖f x‖≤C
section
variable {X Y:Type} [TopologicalSpace X] [TopologicalSpace Y] {f g:X→ℝ}
lemma Bc.const (c:ℝ):Bc fun _:X=>c:=⟨continuous_const,_,fun _=>le_rfl⟩
lemma Bc.mul (a:Bc f)(b:Bc g):Bc fun x=>f x*g x:=by
  obtain ⟨a,A,h⟩:=a;obtain ⟨b,B,k⟩:=b;/-> a : Continuous[inst✝, _] f;  A : ℝ;  h : ∀ (x : X), ‖f x‖ ≤ A;  b : Continuous[inst✝, _] g;  B : ℝ;  k : ∀ (x : X), ‖g x‖ ≤ B -/ exact ⟨a.mul b,_,fun x=>norm_mul_le_of_le (h x) (k x)⟩
lemma Bc.comp (a:Bc f){u:Y→X}(h:Continuous u):Bc fun x=>f (u x):=⟨a.c.comp h,a.b.imp fun _ h _=>h _⟩
lemma Bc.int [MeasurableSpace X][OpensMeasurableSpace X](a:Bc f)(μ:Measure X)[IsFiniteMeasure μ]:Integrable f μ:=
  .of_bound a.c.aestronglyMeasurable _ (.of_forall a.b.choose_spec)
end
structure Ni (f:Space→ℝ):Prop where
  b:Bc f
  i:Integrable f
section
variable {f g:Space→ℝ}
lemma Ni.zero:Ni fun _=>0:=⟨.const 0,by simp⟩
lemma Ni.add (a:Ni f)(b:Ni g):Ni fun x=>f x+g x:=by
  obtain ⟨⟨a,A,h⟩,i⟩:=a;obtain ⟨⟨b,B,k⟩,j⟩:=b;/-> i : Integrable f volume;  a : Continuous f;  A : ℝ;  h : ∀ (x : Space), ‖f x‖ ≤ A;  j : Integrable g volume;  b : Continuous g;  B : ℝ;  k : ∀ (x : Space), ‖g x‖ ≤ B -/ exact ⟨⟨a.add b,_,fun x=>norm_add_le_of_le (h x) (k x)⟩,i.add j⟩
lemma Ni.bm (a:Bc f)(b:Ni g):Ni fun x=>f x*g x:=⟨a.mul b.b,b.i.bdd_mul a.c.aestronglyMeasurable (.of_forall a.b.choose_spec)⟩
lemma Ni.mul (a:Ni f)(b:Ni g):Ni fun x=>f x*g x:=b.bm a.b
lemma Ni.cm (b:Ni g)(c:ℝ):Ni fun x=>c*g x:=b.bm (.const c)
lemma Ni.eq (a:Ni f)(h:∀x,f x=g x):Ni g:=funext h ▸ a
lemma Ni.sub (a:Ni f)(b:Ni g):Ni fun x=>f x-g x:=(a.add (b.cm (-1))).eq fun _=>by ring
lemma Ni.sum {ι}(s:Finset ι){f:ι→Space→ℝ}(h:∀i∈s,Ni (f i)):Ni fun x=>∑i∈s,f i x:=by
  rw [←Finset.sum_fn];exact Finset.sum_induction _ Ni (fun _ _=>Ni.add) Ni.zero h
end
def HI {X:Type}[MeasureSpace X](f:X→ℝ)(v:ℝ):Prop:=Integrable f∧∫x,f x=v
section
variable {X:Type}[MeasureSpace X]{f g:X→ℝ}{u v:ℝ}
lemma hi (h:Integrable f):HI f (∫x,f x):=⟨h,rfl⟩
lemma HI.add (a:HI f u)(b:HI g v):HI (fun x=>f x+g x) (u+v):=⟨a.1.add b.1,by rw [integral_add a.1 b.1,a.2,b.2]⟩
lemma HI.sub (a:HI f u)(b:HI g v):HI (fun x=>f x-g x) (u-v):=⟨a.1.sub b.1,by rw [integral_sub a.1 b.1,a.2,b.2]⟩
lemma HI.cm (a:HI f u)(c:ℝ):HI (fun x=>c*f x) (c*u):=⟨a.1.const_mul c,by rw [integral_const_mul,a.2]⟩
lemma HI.eq (a:HI f u)(h:∀x,f x=g x)(k:u=v):HI g v:=funext h ▸ k ▸ a
lemma HI.sum {ι}(s:Finset ι){f:ι→X→ℝ}{u:ι→ℝ}(h:∀i∈s,HI (f i) (u i)):HI (fun x=>∑i∈s,f i x) (∑i∈s,u i) := …  -- left out, as it's much like another proof
lemma HI.su {ι}[Fintype ι]{f:ι→X→ℝ}{u:ι→ℝ}(h:∀i,HI (f i) (u i)):HI (fun x=>∑i,f i x) (∑i,u i):=.sum _ fun i _=>h i
lemma HI.le (a:HI f u)(b:HI g v)(h:∀x,f x≤g x):u≤v:=a.2 ▸ b.2 ▸ integral_mono a.1 b.1 h
lemma HI.nn (a:HI f u)(h:∀x,0≤f x):0≤u:=a.2 ▸ integral_nonneg h
lemma HI.pi [SigmaFinite (volume:Measure X)]{n}{f:Fin n→X→ℝ}{u:Fin n→ℝ}(h:∀i,HI (f i) (u i)):HI (fun x:Fin n→X=>∏i,f i (x i)) (∏i,u i) := …  -- left out, as it's much like another proof
lemma HI.mp {Y:Type}[MeasureSpace Y](a:HI f u)(e:Y≃ᵐX)(h:MeasurePreserving e):HI (fun y=>f (e y)) u:=
  ⟨h.integrable_comp_of_integrable a.1,(h.integral_comp' f).trans a.2⟩
end
lemma HI.three {f g h:ℝ→ℝ}{u v w}(a:HI f u)(b:HI g v)(c:HI h w):HI (fun x:Space=>f (x 0)*g (x 1)*h (x 2)) (u*v*w):=by
  have:=(HI.pi (f:=![f,g,h]) (u:=![u,v,w]) (by intro i;fin_cases i<;>assumption)).mp (MeasurableEquiv.toLp 2 _).symm (PiLp.volume_preserving_ofLp _)
  simpa [Fin.prod_univ_three] using this
def d2 (x y:Space):ℝ:=(x 0-y 0)^2+(x 1-y 1)^2+(x 2-y 2)^2
lemma d2n (x y):d2 x y=‖x-y‖^2:=by simp [d2,EuclideanSpace.norm_sq_eq,Fin.sum_univ_three]
lemma d2p (x y):0≤d2 x y:=by unfold d2;positivity
lemma d2c (x y):d2 x y=d2 y x:=by unfold d2;ring
def ga (a:ℝ)(A x:Space):ℝ:=exp (-a*d2 x A)
lemma gap (a A x):0<ga a A x:=exp_pos _
lemma gac (a A x):ga a A x=ga a x A:=by rw [ga,ga,d2c]
lemma ga1 {a}(h:0≤a)(A x):ga a A x≤1:=exp_le_one_iff.2 (by nlinarith [d2p x A])
@[fun_prop] lemma gacont {X}[TopologicalSpace X]{a:X→ℝ}{f g:X→Space}(_:Continuous a)(_:Continuous f)(_:Continuous g):Continuous fun x=>ga (a x) (f x) (g x):=by
  simp only [ga,d2n];fun_prop
def vol (p:ℝ):ℝ:=√(π/p)^3
def mid (a b:ℝ)(A B:Space):Space:=!₂[(a*A 0+b*B 0)/(a+b),(a*A 1+b*B 1)/(a+b),(a*A 2+b*B 2)/(a+b)]
lemma gmul {a b}(h:0<a+b)(A B x):ga a A x*ga b B x=ga (a*b/(a+b)) B A*ga (a+b) (mid a b A B) x:=by
  simp [ga,←exp_add,d2,mid];field_simp;ring
def mo (p:ℝ):ℕ→ℝ|0=>1|1=>0|n+2=>(n+1)/(2*p)*mo p n
lemma mom {p:ℝ}(h:0<p)(n:ℕ):HI (fun x:ℝ=>x^n*exp (-p*x^2)) (mo p n*√(π/p)) := …  -- left out, as it's much like another proof
lemma mom3 {p:ℝ}(h:0<p)(C:Space)(i j k:ℕ):HI (fun x:Space=>(x 0-C 0)^i*(x 1-C 1)^j*(x 2-C 2)^k*ga p C x) (mo p i*mo p j*mo p k*vol p):=by
  have m(n:ℕ)(c:ℝ):HI (fun x:ℝ=>(x-c)^n*exp (-p*(x-c)^2)) (mo p n*√(π/p)):=⟨(mom h n).1.comp_sub_right c,(integral_sub_right_eq_self _ c).trans (mom h n).2⟩
  exact ((m i (C 0)).three (m j (C 1)) (m k (C 2))).eq (fun x=>by simp only [ga,d2,mul_add,exp_add];ring) (by unfold vol;/-> ⊢ mo p i * √(π / p) * (mo p j * √(π / p)) * (mo p k * √(π / p)) = mo p i * mo p j * mo p k * √(π / p) ^ 3 -/ ring)
lemma gi {p}(h:0<p)(C):HI (ga p C) (vol p):=by simpa [mo] using mom3 h C 0 0 0
lemma gN {p}(h:0<p)(C):Ni (ga p C):=⟨⟨by fun_prop,1,fun x=>by simpa [abs_of_pos (gap ..)] using ga1 h.le C x⟩,(gi h C).1⟩
lemma mom4 {p:ℝ}(h:0<p)(C A B:Space):HI (fun x=>d2 x A*ga p C x) ((d2 C A+3/2/p)*vol p)∧
  HI (fun x=>d2 x A*d2 x B*ga p C x) (((d2 C A+3/2/p)*(d2 C B+3/2/p)+3/2/p^2+(d2 C A+d2 C B-d2 A B)/p)*vol p):=by
  have m:=mom3 h C
  --> m : ∀ (i j k : ℕ), HI (fun x => (x.ofLp 0 - C.ofLp 0) ^ i * (x.ofLp 1 - C.ofLp 1) ^ j * (x.ofLp 2 - C.ofLp 2) ^ k * ga p C x) (mo p i * mo p j * mo p k * vol p)
  have n:=fun i j k=>(((((((m (i+2) j k).add (m i (j+2) k)).add (m i j (k+2))).add ((m (i+1) j k).cm (2*(C 0-A 0)))).add ((m i (j+1) k).cm (2*(C 1-A 1)))).add ((m i j (k+1)).cm (2*(C 2-A 2)))).add ((m i j k).cm (d2 C A)))
  have o:=(((((((n 2 0 0).add (n 0 2 0)).add (n 0 0 2)).add ((n 1 0 0).cm (2*(C 0-B 0)))).add ((n 0 1 0).cm (2*(C 1-B 1)))).add ((n 0 0 1).cm (2*(C 2-B 2)))).add ((n 0 0 0).cm (d2 C B)))
  exact ⟨(n 0 0 0).eq (fun x=>by unfold d2;ring) (by simp [mo];ring),o.eq (fun x=>by unfold d2;ring) (by simp [mo,d2];ring)⟩
def ov (a b:ℝ)(A B:Space):=ga (a*b/(a+b)) B A*vol (a+b)
lemma gg {a b}(h:0<a+b)(A B):HI (fun x=>ga a A x*ga b B x) (ov a b A B):=((gi h _).cm _).eq (fun x=>(gmul h A B x).symm) rfl
lemma volp {p}(h:0<p):0<vol p:=by unfold vol;positivity
def ng (p:ℝ)(C x:Space):=ga p C x/vol p
lemma gmn {a b}(h:0<a+b)(A B x):ga a A x*ga b B x=ov a b A B*ng (a+b) (mid a b A B) x:=by
  have:=volp h;rw [gmul h,ov,ng];/-> this : 0 < vol (a + b)  ⊢ ga (a * b / (a + b)) B A * ga (a + b) (mid a b A B) x = ga (a * b / (a + b)) B A * vol (a + b) * (ga (a + b) (mid a b A B) x / vol (a + b)) -/ field_simp
def sm (v e d:ℝ):=√(1/(1+e*v))^3*exp (-(e*(1/(1+e*v)))*d)
lemma ngg {p e}(h:0<p)(k:0≤e)(C B):HI (fun x=>ng p C x*ga e B x) (sm (1/p) e (d2 C B)):=by
  refine ((gg (show 0<p+e by positivity) C B).cm (1/vol p)).eq (fun x=>by unfold ng;ring) ?_
  --> ⊢ 1 / vol p * ov p e C B = sm (1 / p) e (d2 C B)
  have a:vol (p+e)=√(1/(1+e*(1/p)))^3*vol p:=by
    unfold vol;rw [←mul_pow,←sqrt_mul (by positivity)];congr 2;/-> ⊢ π / (p + e) = 1 / (1 + e * (1 / p)) * (π / p) -/ field_simp
  have b:p*e/(p+e)=e*(1/(1+e*(1/p))):=by field_simp
  have:=volp h
  --> this : 0 < vol p
  rw [ov,a,b,sm,ga];/-> ⊢ 1 / vol p * (rexp (-(e * (1 / (1 + e * (1 / p)))) * d2 C B) * (√(1 / (1 + e * (1 / p))) ^ 3 * vol p)) = √(1 / (1 + e * (1 / p))) ^ 3 * rexp (-(e * (1 / (1 + e * (1 / p)))) * d2 C B) -/ field_simp
lemma ngp {p}(h:0<p)(C x):0<ng p C x:=div_pos (gap ..) (volp h)
lemma HI.prod {X Y:Type}[MeasureSpace X][MeasureSpace Y][SFinite (volume:Measure X)][SFinite (volume:Measure Y)]{f:X×Y→ℝ}{g:X→ℝ}{u}(m:Measurable f)(p:∀x,0≤f x)(a:∀x,HI (fun y=>f (x,y)) (g x))(b:HI g u):HI f u:=by
  have:Integrable f (volume.prod volume):=(integrable_prod_iff m.aestronglyMeasurable).2 ⟨.of_forall fun x=>(a x).1,by simpa only [norm_of_nonneg (p _),(a _).2] using b.1⟩
  exact ⟨this,(integral_prod f this).trans (by simp only [(a _).2,b.2])⟩
lemma nng {p q e}(h:0<p)(h':0<q)(k:0≤e)(C B):HI (fun x:Space×Space=>ng p C x.1*ng q B x.2*ga e x.2 x.1) (sm (1/p+1/q) e (d2 C B)):=by
  refine (HI.prod (f:=fun x:Space×Space=>ng p C x.1*ng q B x.2*ga e x.2 x.1) (Continuous.measurable (by unfold ng;fun_prop)) (fun x=>(mul_pos (mul_pos (ngp h ..) (ngp h' ..)) (gap ..)).le) (fun x=>?_) ((ngg h (e:=e*(1/(1+e*(1/q)))) (by positivity) C B).cm (√(1/(1+e*(1/q)))^3))).eq (fun _=>rfl) ?_
  --> x : Space
  --> ⊢ HI (fun y => ng p C (x, y).1 * ng q B (x, y).2 * ga e (x, y).2 (x, y).1) (√(1 / (1 + e * (1 / q))) ^ 3 * (ng p C x * ga (e * (1 / (1 + e * (1 / q)))) B x))
  · exact ((ngg h' k B x).cm (ng p C x)).eq (fun y=>by rw [gac];ring) (by rw [sm,ga,d2c];/-> ⊢ ng p C x * (√(1 / (1 + e * (1 / q))) ^ 3 * rexp (-(e * (1 / (1 + e * (1 / q)))) * d2 x B)) = √(1 / (1 + e * (1 / q))) ^ 3 * (ng p C x * rexp (-(e * (1 / (1 + e * (1 / q)))) * d2 x B)) -/ ring)
  --> ⊢ √(1 / (1 + e * (1 / q))) ^ 3 * sm (1 / p) (e * (1 / (1 + e * (1 / q)))) (d2 C B) = sm (1 / p + 1 / q) e (d2 C B)
  unfold sm;rw [←mul_assoc,←mul_pow,←sqrt_mul (by positivity)];/-> ⊢ √(1 / (1 + e * (1 / q)) * (1 / (1 + e * (1 / (1 + e * (1 / q))) * (1 / p)))) ^ 3 * rexp (-(e * (1 / (1 + e * (1 / q))) * (1 / (1 + e * (1 / (1 + e * (1 / q))) * (1 / p)))) * d2 C B) = √(1 / (1 + e * (1 / p + 1 / q))) ^ 3 * rexp (-(e * (1 / (1 + e * (1 / p + 1 / q)))) * d2 C B) -/ congr 3<;>field_simp<;>ring
def bo (v d:ℝ):=2/√π/√v*∫t in (0:ℝ)..1,exp (-(d/v)*t^2)
lemma bop {v}(h:0<v)(d):0<bo v d:=mul_pos (by positivity) (intervalIntegral.intervalIntegral_pos_of_pos (Continuous.intervalIntegrable (by fun_prop) _ _) (fun _=>exp_pos _) one_pos)
lemma smi {v}(h:0<v)(d):2/√π*∫t in Set.Ioi (0:ℝ),sm v (t^2) d=bo v d:=by
  obtain ⟨w,hw,rfl⟩:∃w:ℝ,0<w∧v=w^2:=⟨√v,by positivity,(sq_sqrt h.le).symm⟩
  --> ⊢ 2 / √π * ∫ (t : ℝ) in Set.Ioi 0, sm (w ^ 2) (t ^ 2) d = bo (w ^ 2) d
  let u:=fun t:ℝ=>sin (arctan (w*t))
  let F:=fun s:ℝ=>∫t in (0:ℝ)..s,exp (-(d/w^2)*t^2)
  have dF(s):HasDerivAt F (exp (-(d/w^2)*s^2)) s:=(Continuous.integral_hasStrictDerivAt (f:=fun t=>exp (-(d/w^2)*t^2)) (by fun_prop) 0 s).hasDerivAt
  have T:Tendsto u atTop (𝓝 1):=by
    rw [←sin_pi_div_two];/-> ⊢ Tendsto u atTop (𝓝 (sin (π / 2))) -/ exact (continuous_sin.tendsto _).comp ((tendsto_arctan_atTop.mono_right nhdsWithin_le_nhds).comp (tendsto_id.const_mul_atTop hw))
  rw [integral_Ioi_of_hasDerivAt_of_nonneg' (g:=fun t=>F (u t)/w) (l:=F 1/w) ?_ (fun _ _=>by unfold sm;positivity) (((dF 1).continuousAt.tendsto.comp T).div_const w)]
  --> ⊢ 2 / √π * (F 1 / w - F (u 0) / w) = bo (w ^ 2) d
  · simp [bo,F,u,sqrt_sq hw.le];/-> ⊢ 2 / √π * ((∫ (t : ℝ) in 0..1, rexp (-(d / w ^ 2 * t ^ 2))) / w) = 2 / √π / w * ∫ (t : ℝ) in 0..1, rexp (-(d / w ^ 2 * t ^ 2)) -/ ring
  --> ⊢ ∀ x ∈ Set.Ici 0, HasDerivAt (fun t => F (u t) / w) (sm (w ^ 2) (x ^ 2) d) x
  intro t _
  --> t : ℝ;  a✝ : t ∈ Set.Ici 0  ⊢ HasDerivAt (fun t => F (u t) / w) (sm (w ^ 2) (t ^ 2) d) t
  refine (((dF _).comp t ((hasDerivAt_id' t).const_mul w).arctan.sin).div_const w).congr_deriv ?_
  --> ⊢ rexp (-(d / w ^ 2) * sin (arctan (w * t)) ^ 2) * (cos (arctan (w * t)) * (1 / (1 + (w * t) ^ 2) * (w * 1))) / w = sm (w ^ 2) (t ^ 2) d
  have e:1+t^2*w^2=1+(w*t)^2:=by ring
  rw [sin_arctan,cos_arctan,sm,e]
  --> ⊢ rexp (-(d / w ^ 2) * (w * t / √(1 + (w * t) ^ 2)) ^ 2) * (1 / √(1 + (w * t) ^ 2) * (1 / (1 + (w * t) ^ 2) * (w * 1))) / w = √(1 / (1 + (w * t) ^ 2)) ^ 3 * rexp (-(t ^ 2 * (1 / (1 + (w * t) ^ 2))) * d)
  obtain ⟨r,hr,e⟩:∃r:ℝ,0<r∧1+(w*t)^2=r^2:=⟨√(1+(w*t)^2),by positivity,(sq_sqrt (by positivity)).symm⟩
  simp only [e,one_div,sqrt_inv,sqrt_sq hr.le];/-> ⊢ rexp (-(d / w ^ 2) * (w * t / r) ^ 2) * (r⁻¹ * ((r ^ 2)⁻¹ * (w * 1))) / w = r⁻¹ ^ 3 * rexp (-(t ^ 2 * (r ^ 2)⁻¹) * d) -/ field_simp
lemma coul {X:Type}[MeasureSpace X][SFinite (volume:Measure X)]{f r:X→ℝ}{v d}(h:0<v)(mf:Measurable f)(mr:Measurable r)(p:∀x,0≤f x)(q:∀x,0≤r x)(H:∀e,0≤e→HI (fun x=>f x*exp (-e*r x^2)) (sm v e d)):HI (fun x=>f x/r x) (bo v d):=by
  have a(t:ℝ):=H (t^2) (sq_nonneg t)
  --> a : ∀ (t : ℝ), HI (fun x => f x * rexp (-t ^ 2 * r x ^ 2)) (sm v (t ^ 2) d)
  have I:Integrable (Function.uncurry fun (t:ℝ) x=>f x*exp (-t^2*r x^2)) ((volume.restrict (Set.Ioi 0)).prod volume):=by
    refine (integrable_prod_iff (Measurable.aestronglyMeasurable (by fun_prop))).2 ⟨.of_forall fun x=>(a x).1,?_⟩
    --> ⊢ Integrable (fun x => ∫ (y : X), ‖Function.uncurry (fun t x => f x * rexp (-t ^ 2 * r x ^ 2)) (x, y)‖) (volume.restrict (Set.Ioi 0))
    simp only [Function.uncurry,norm_of_nonneg (mul_nonneg (p _) (exp_pos _).le),(a _).2]
    --> ⊢ Integrable (fun x => sm v (x ^ 2) d) (volume.restrict (Set.Ioi 0))
    exact .of_integral_ne_zero fun z=>(bop h d).ne (by rw [←smi h,z,mul_zero])
  have e:∫x,f x/r x=bo v d:=by
    have:=integral_integral_swap I
    --> this : ∫ (x : ℝ) in Set.Ioi 0, ∫ (y : X), f y * rexp (-x ^ 2 * r y ^ 2) = ∫ (y : X), ∫ (x : ℝ) in Set.Ioi 0, f y * rexp (-x ^ 2 * r y ^ 2)
    simp only [(a _).2] at this
    --> this : ∫ (x : ℝ) in Set.Ioi 0, sm v (x ^ 2) d = ∫ (y : X), ∫ (x : ℝ) in Set.Ioi 0, f y * rexp (-x ^ 2 * r y ^ 2)
    rw [←smi h,this,←integral_const_mul];congr 1;ext x
    --> x : X  ⊢ f x / r x = 2 / √π * ∫ (x_1 : ℝ) in Set.Ioi 0, f x * rexp (-x_1 ^ 2 * r x ^ 2)
    simp only [show ∀t:ℝ,-t^2*r x^2= -(r x^2)*t^2 from fun _=>by ring]
    --> ⊢ f x / r x = 2 / √π * ∫ (x_1 : ℝ) in Set.Ioi 0, f x * rexp (-r x ^ 2 * x_1 ^ 2)
    rw [integral_const_mul,integral_gaussian_Ioi,sqrt_div pi_pos.le,sqrt_sq (q x)];/-> ⊢ f x / r x = 2 / √π * (f x * (√π / r x / 2)) -/ field_simp
  exact ⟨.of_integral_ne_zero (e ▸ (bop h d).ne'),e⟩
lemma cou1 {p}(h:0<p)(C B):HI (fun x=>ng p C x/‖x-B‖) (bo (1/p) (d2 C B)):=
  coul (by positivity) (Continuous.measurable (by unfold ng;fun_prop)) (by fun_prop) (fun _=>(ngp h ..).le) (fun _=>norm_nonneg _) fun e k=>(ngg h k C B).eq (fun x=>by rw [ga,d2n]) rfl
lemma cou2 {p q}(h:0<p)(h':0<q)(C B):HI (fun x:Space×Space=>ng p C x.1*ng q B x.2/‖x.1-x.2‖) (bo (1/p+1/q) (d2 C B)):=
  coul (by positivity) (Continuous.measurable (by unfold ng;fun_prop)) (by fun_prop) (fun _=>(mul_pos (ngp h ..) (ngp h' ..)).le) (fun _=>norm_nonneg _) fun e k=>(nng h h' k C B).eq (fun x=>by rw [ga,d2n]) rfl
abbrev ee (k:Fin 3):Space:=EuclideanSpace.single k 1
def pd (k:Fin 3)(f:Space→ℝ)(x:Space):=fderiv ℝ f x (ee k)
@[fun_prop] lemma gsm (a A):ContDiff ℝ (⊤:ℕ∞) (ga a A):=by unfold ga d2;fun_prop
lemma gdf (a A):Differentiable ℝ (ga a A):=(gsm a A).differentiable (by simp)
lemma lined {X}[NormedAddCommGroup X][NormedSpace ℝ X]{f:X→ℝ}(h:Differentiable ℝ f)(x v:X)(t:ℝ):HasDerivAt (fun t:ℝ=>f (x+t•v)) (fderiv ℝ f (x+t•v) v) t:=
  (h _).hasFDerivAt.comp_hasDerivAt t (by simpa using ((hasDerivAt_id' t).smul_const v).const_add x)
lemma linee {X}[NormedAddCommGroup X][NormedSpace ℝ X]{f:X→ℝ}(h:Differentiable ℝ f){x v:X}{d}(k:HasDerivAt (fun t:ℝ=>f (x+t•v)) d 0):fderiv ℝ f x v=d:=by
  simpa using (lined h x v 0).unique k
lemma d2d (x A:Space)(k):HasDerivAt (fun t:ℝ=>d2 (x+t•ee k) A) (2*(x k-A k)) 0:=by
  have:∀t:ℝ,d2 (x+t•ee k) A=d2 x A+t*(t+2*(x k-A k)):=by intro t;/-> t : ℝ -/ fin_cases k<;>simp [d2]<;>ring
  simp only [this];/-> ⊢ HasDerivAt (fun t => d2 x A + t * (t + 2 * (x.ofLp k - A.ofLp k))) (2 * (x.ofLp k - A.ofLp k)) 0 -/ exact (((hasDerivAt_id' _).fun_mul ((hasDerivAt_id' _).add_const _)).const_add _).congr_deriv (by simp)
lemma gpd (k a A x):pd k (ga a A) x= -2*a*(x k-A k)*ga a A x:=
  linee (gdf a A) (((d2d x A k).const_mul (-a)).exp.congr_deriv (by simp [ga];/-> ⊢ rexp (-(a * d2 x A)) * (a * (2 * (x.ofLp k - A.ofLp k))) = 2 * a * (x.ofLp k - A.ofLp k) * rexp (-(a * d2 x A)) -/ ring))
lemma cle (x A:Space)(k):(x k-A k)^2≤d2 x A:=by
  simpa [d2,Fin.sum_univ_three] using single_le_sum (f:=fun k=>(x k-A k)^2) (fun _ _=>sq_nonneg _) (mem_univ k)
lemma polyN {a}(h:0<a)(A){f:Space→ℝ}(c:Continuous f)(b:∀x,|f x|≤1+d2 x A):Ni fun x=>f x*ga a A x:=by
  have N:=(gN (half_pos h) A).cm (1+2/a)
  --> N : Ni fun x => (1 + 2 / a) * ga (a / 2) A x
  have l(x):‖f x*ga a A x‖≤(1+2/a)*ga (a/2) A x:=by
    have:ga (a/2) A x=exp (a/2*d2 x A)*ga a A x:=by simp only [ga,←exp_add];/-> ⊢ rexp (-(a / 2) * d2 x A) = rexp (a / 2 * d2 x A + -a * d2 x A) -/ ring_nf
    rw [this,norm_mul,norm_of_nonneg (gap ..).le,←mul_assoc]
    --> ⊢ ‖f x‖ * ga a A x ≤ (1 + 2 / a) * rexp (a / 2 * d2 x A) * ga a A x
    refine mul_le_mul_of_nonneg_right ((b x).trans ?_) (gap ..).le
    --> ⊢ 1 + d2 x A ≤ (1 + 2 / a) * rexp (a / 2 * d2 x A)
    grw [←add_one_le_exp];have:=d2p x A;field_simp;/-> this : 0 ≤ d2 x A  ⊢ (1 + d2 x A) * 2 * a ≤ (a + 2) * (d2 x A * a + 2) -/ nlinarith [mul_nonneg (sq_nonneg a) this]
  have c:Continuous fun x=>f x*ga a A x:=by fun_prop
  exact ⟨⟨c,N.b.b.imp fun C h x=>(l x).trans ((le_abs_self _).trans (h x))⟩,N.i.mono' c.aestronglyMeasurable (.of_forall l)⟩
structure N1 (f:Space→ℝ):Prop where
  d:Differentiable ℝ f
  n:Ni f
  p:∀k,Ni (pd k f)
lemma gN1 {a}(h:0<a)(A):N1 (ga a A):=⟨gdf a A,gN h A,fun k=>((polyN h A (f:=fun x=>x k-A k) (by fun_prop) fun x=>by nlinarith [cle x A k,sq_abs (x k-A k),abs_nonneg (x k-A k)]).cm (-2*a)).eq fun x=>by rw [gpd];/-> ⊢ -2 * a * ((x.ofLp k - A.ofLp k) * ga a A x) = -2 * a * (x.ofLp k - A.ofLp k) * ga a A x -/ ring⟩
def lap (a:ℝ)(A x:Space):=(3*a-2*a^2*d2 x A)*ga a A x
lemma lapN {a}(h:0<a)(A):Ni (lap a A):=(((gN h A).cm (3*a)).sub ((polyN h A (f:=fun x=>d2 x A) (by unfold d2;fun_prop) fun x=>by simp [abs_of_nonneg (d2p ..)]).cm (2*a^2))).eq fun x=>by unfold lap;/-> ⊢ 3 * a * ga a A x - 2 * a ^ 2 * (d2 x A * ga a A x) = (3 * a - 2 * a ^ 2 * d2 x A) * ga a A x -/ ring
lemma ibp {a}(h:0<a)(A){f}(F:N1 f):HI (fun x=>∑k,pd k (ga a A) x*pd k f x) (2*∫x,lap a A x*f x):=by
  have n(k):=(((polyN h A (f:=fun x=>(x k-A k)^2) (by fun_prop) fun x=>by rw [abs_sq];linarith [cle x A k]).cm (4*a^2)).sub ((gN h A).cm (2*a)))
  --> n : ∀ (k : Fin 3), Ni fun x => 4 * a ^ 2 * ((x.ofLp k - A.ofLp k) ^ 2 * ga a A x) - 2 * a * ga a A x
  have D(k):Differentiable ℝ (pd k (ga a A)):=by rw [funext (gpd k a A)];have:=gdf a A;/-> this : Differentiable ℝ (ga a A)  ⊢ Differentiable ℝ fun x => -2 * a * (x.ofLp k - A.ofLp k) * ga a A x -/ fun_prop
  have e(k x):fderiv ℝ (pd k (ga a A)) x (ee k)=4*a^2*((x k-A k)^2*ga a A x)-2*a*ga a A x:=by
    apply linee (D k);simp only [gpd,show ∀t:ℝ,(x+t•ee k) k=x k+t by simp]
    --> ⊢ HasDerivAt (fun t => -2 * a * (x.ofLp k + t - A.ofLp k) * ga a A (x + t • ee k)) (… - 2 * a * ga a A x) 0
    exact (((((hasDerivAt_id' _).const_add _).sub_const _).const_mul _).fun_mul ((d2d x A k).const_mul (-a)).exp).congr_deriv (by simp [ga];/-> ⊢ -(2 * a * rexp (-(a * d2 x A))) + 2 * a * (x.ofLp k - A.ofLp k) * (rexp (-(a * d2 x A)) * (a * (2 * (x.ofLp k - A.ofLp k)))) = 4 * a ^ 2 * ((x.ofLp k - A.ofLp k) ^ 2 * rexp (-(a * d2 x A))) - 2 * a * rexp (-(a * d2 x A)) -/ ring)
  have i(k):=(((gN1 h A).p k).mul (F.p k)).i
  --> i : ∀ (k : Fin 3), Integrable (fun x => pd k (ga a A) x * pd k f x) volume
  have q(k):=integral_mul_fderiv_eq_neg_fderiv_mul_of_integrable (μ:=volume) (f:=pd k (ga a A)) (g:=f) (v:=ee k) (by simp only [e];exact ((n k).mul F.n).i) (i k) (((gN1 h A).p k).mul F.n).i (fun x _=>D k x) (fun x _=>F.d x)
  --> q : ∀ (k : Fin 3), ∫ (x : Space), pd k (ga a A) x * (fderiv ℝ f x) (ee k) = -∫ (x : Space), (fderiv ℝ (pd k (ga a A)) x) (ee k) * f x
  refine (HI.su fun k=>⟨i k,q k⟩).eq (fun _=>rfl) ?_
  --> ⊢ ∑ i, -∫ (x : Space), (fderiv ℝ (pd i (ga a A)) x) (ee i) * f x = 2 * ∫ (x : Space), lap a A x * f x
  simp only [e,sum_neg_distrib]
  --> ⊢ -∑ x, ∫ (x_1 : Space), (4 * a ^ 2 * ((x_1.ofLp x - A.ofLp x) ^ 2 * ga a A x_1) - 2 * a * ga a A x_1) * f x_1 = 2 * ∫ (x : Space), lap a A x * f x
  rw [←(HI.su fun k=>hi ((n k).mul F.n).i).2,←integral_neg,←integral_const_mul];congr 1;ext x;simp only [lap,d2,Fin.sum_univ_three];/-> x : Space  ⊢ -((4 * a ^ 2 * ((x.ofLp 0 - A.ofLp 0) ^ 2 * ga a A x) - 2 * a * ga a A x) * f x + (4 * a ^ 2 * ((x.ofLp 1 - A.ofLp 1) ^ 2 * ga a A x) - 2 * a * ga a A x) * f x + (4 * a ^ 2 * ((x.ofLp 2 - A.ofLp 2) ^ 2 * ga a A x) - 2 * a * ga a A x) * f x) = 2 * ((3 * a - 2 * a ^ 2 * ((x.ofLp 0 - A.ofLp 0) ^ 2 + (x.ofLp 1 - A.ofLp 1) ^ 2 + (x.ofLp 2 - A.ofLp 2) ^ 2)) * ga a A x * f x) -/ ring
lemma lapg {a b}(h:0<a+b)(A B):HI (fun x=>lap a A x*ga b B x) (ov a b A B*(a*b/(a+b)*(3-2*(a*b/(a+b)*d2 A B)))):=by
  refine ((((gi h (mid a b A B)).cm (3*a)).sub ((mom4 h (mid a b A B) A A).1.cm (2*a^2))).cm (ga (a*b/(a+b)) B A)).eq (fun x=>by rw [lap,mul_assoc _ (ga a A x),gmul h];ring) ?_
  --> ⊢ ga (a * b / (a + b)) B A * (3 * a * vol (a + b) - 2 * a ^ 2 * ((d2 (mid a b A B) A + 3 / 2 / (a + b)) * vol (a + b))) = ov a b A B * …
  simp [ov,d2,mid];field_simp;ring
end P
end

noncomputable section
open MeasureTheory Real Finset Filter Topology
namespace P
lemma poin1 {a:ℝ}(h:0<a){f d:ℝ→ℝ}(F:Bc f)(D:Bc d)(H:∀x,HasDerivAt f (d x) x)(z:f 0=0):2*a*(∫x,exp (-a*x^2)*(f x*f x))≤∫x,exp (-a*x^2)*(d x*d x):=by
  let w:=dslope f 0
  have fw(x):f x=x*w x:=by simpa [z] using (sub_smul_dslope f 0 x).symm
  have w0:w 0=d 0:=by simp [w,(H 0).deriv]
  have W:Bc w:=by
    refine ⟨continuousOn_univ.1 ((continuousOn_dslope univ_mem).2 ⟨F.c.continuousOn,(H 0).differentiableAt⟩),D.b.imp fun C c x=>?_⟩
    --> C : ℝ;  c : ∀ (x : ℝ), ‖d x‖ ≤ C;  x : ℝ  ⊢ ‖w x‖ ≤ C
    by_cases e:x=0
    --> e : x = 0
    · rw [e,w0];/-> ⊢ ‖d 0‖ ≤ C -/ exact c 0
    --> e : ¬x = 0
    have:=convex_univ.norm_image_sub_le_of_norm_hasDerivWithin_le (fun x _=>(H x).hasDerivWithinAt) (fun x _=>c x) (Set.mem_univ 0) (Set.mem_univ x)
    --> this : ‖f x - f 0‖ ≤ C * ‖x - 0‖
    rw [z,sub_zero,sub_zero,fw,norm_mul] at this;/-> this : ‖x‖ * ‖w x‖ ≤ C * ‖x‖ -/ nlinarith [norm_pos_iff.2 e]
  have I{u:ℝ→ℝ}(U:Bc u):=hi ((integrable_exp_neg_mul_sq h).mul_bdd U.c.aestronglyMeasurable (.of_forall U.b.choose_spec))
  --> I : ∀ {u : ℝ → ℝ}, Bc u → HI (fun x => rexp (-a * x ^ 2) * u x) (∫ (x : ℝ), rexp (-a * x ^ 2) * u x)
  have J:=(((I (W.mul D)).cm 2).sub (I (W.mul W))).sub ((I (F.mul F)).cm (2*a))
  --> J : HI (fun x => 2 * (rexp (-a * x ^ 2) * (w x * d x)) - rexp (-a * x ^ 2) * (w x * w x) - 2 * a * (rexp (-a * x ^ 2) * (f x * f x))) (((2 * ∫ (x : ℝ), rexp (-a * x ^ 2) * (w x * d x)) - ∫ (x : ℝ), rexp (-a * x ^ 2) * (w x * w x)) - 2 * a * ∫ (x : ℝ), rexp (-a * x ^ 2) * (f x * f x))
  have Z:=integral_eq_zero_of_hasDerivAt_of_integrable (fun x=>?_) J.1 (I (F.mul W)).1
  --> Z : ∫ (x : ℝ), 2 * (rexp (-a * x ^ 2) * (w x * d x)) - rexp (-a * x ^ 2) * (w x * w x) - 2 * a * (rexp (-a * x ^ 2) * (f x * f x)) = 0
  · have:=(J.add ((I (F.mul F)).cm (2*a))).le (I (D.mul D)) fun x=>by nlinarith [mul_nonneg (exp_pos (-a*x^2)).le (sq_nonneg (w x-d x))]
    --> this : (((2 * ∫ (x : ℝ), rexp (-a * x ^ 2) * (w x * d x)) - ∫ (x : ℝ), rexp (-a * x ^ 2) * (w x * w x)) - 2 * a * ∫ (x : ℝ), rexp (-a * x ^ 2) * (f x * f x)) + 2 * a * ∫ (x : ℝ), rexp (-a * x ^ 2) * (f x * f x) ≤ ∫ (x : ℝ), rexp (-a * x ^ 2) * (d x * d x)
    rw [J.2] at Z;/-> Z : ((2 * ∫ (x : ℝ), rexp (-a * x ^ 2) * (w x * d x)) - ∫ (x : ℝ), rexp (-a * x ^ 2) * (w x * w x)) - 2 * a * ∫ (x : ℝ), rexp (-a * x ^ 2) * (f x * f x) = 0 -/ linarith
  --> x : ℝ
  --> ⊢ HasDerivAt (fun x => rexp (-a * x ^ 2) * (f x * w x)) (2 * (rexp (-a * x ^ 2) * (w x * d x)) - rexp (-a * x ^ 2) * (w x * w x) - 2 * a * (rexp (-a * x ^ 2) * (f x * f x))) x
  by_cases e:x=0
  --> e : x = 0
  · subst e;rw [hasDerivAt_iff_tendsto_slope]
    --> ⊢ Tendsto (slope … 0) (𝓝[≠] 0) (𝓝 (2 * (rexp (-a * 0 ^ 2) * (w 0 * d 0)) - rexp (-a * 0 ^ 2) * (w 0 * w 0) - 2 * a * (rexp (-a * 0 ^ 2) * (f 0 * f 0))))
    have c:Continuous fun x=>exp (-a*x^2)*(w x*w x):=by have:=W.c;/-> this : Continuous w -/ fun_prop
    refine ((c.tendsto' 0 _ (by simp [z,w0];ring)).mono_left nhdsWithin_le_nhds).congr' (eventually_nhdsWithin_of_forall fun x (e:x≠0)=>?_)
    --> e : x ≠ 0  ⊢ rexp (-a * x ^ 2) * (w x * w x) = slope (fun x => rexp (-a * x ^ 2) * (f x * w x)) 0 x
    simp [slope,fw];/-> ⊢ rexp (-(a * x ^ 2)) * (w x * w x) = x⁻¹ * (rexp (-(a * x ^ 2)) * (x * w x * w x)) -/ field_simp
  --> e : ¬x = 0
  have:(fun x=>exp (-a*x^2)*(f x*w x))=fun x=>exp (-a*x^2)*(f x*f x/x):=by
    ext x;by_cases e:x=0;simp [e,z];rw [fw];/-> e✝ : ¬x✝ = 0  ⊢ rexp (-a * x ^ 2) * (x * w x * w x) = rexp (-a * x ^ 2) * (x * w x * (x * w x) / x) -/ field_simp
  rw [this];refine (((hasDerivAt_pow 2 x).const_mul (-a)).exp.fun_mul (((H x).fun_mul (H x)).fun_div (hasDerivAt_id' x) e)).congr_deriv ?_
  --> ⊢ rexp (-a * x ^ 2) * (-a * (↑2 * x ^ (2 - 1))) * (f x * f x / x) + rexp (-a * x ^ 2) * (((d x * f x + f x * d x) * x - f x * f x * 1) / x ^ 2) = … - …
  simp [fw];field_simp;/-> ⊢ w x * (-(a * x ^ 2 * 2 * w x) + (d x * (1 + 1) - w x)) = w x * (2 * d x - w x - a * x ^ 2 * 2 * w x) -/ ring
def va {X}[MeasurableSpace X](μ:Measure X)(f:X→ℝ):=(∫x,f x*f x ∂μ)-(∫x,f x ∂μ)*(∫x,f x ∂μ)
section
variable {X Y:Type}[MetricSpace X][MeasurableSpace X][BorelSpace X][SecondCountableTopology X][MetricSpace Y][MeasurableSpace Y][BorelSpace Y][SecondCountableTopology Y](μ:Measure X)(ν:Measure Y)[IsProbabilityMeasure μ][IsProbabilityMeasure ν]
lemma Bc.sub {X:Type}[TopologicalSpace X]{f g:X→ℝ}(a:Bc f)(b:Bc g):Bc fun x=>f x-g x:=by
  obtain ⟨a,A,h⟩:=a;obtain ⟨b,B,k⟩:=b;exact ⟨a.sub b,_,fun x=>norm_sub_le_of_le (h x) (k x)⟩
lemma sqe {f g:X→ℝ}(F:Bc f)(G:Bc g):∫x,(f x-g x)*(f x-g x) ∂μ=(∫x,f x*f x ∂μ)-2*(∫x,f x*g x ∂μ)+∫x,g x*g x ∂μ:=by
  simp only [show ∀a b:ℝ,(a-b)*(a-b)=(a*a-a*b)-(a*b-b*b) by intros;/-> a✝ b✝ : ℝ  ⊢ (a✝ - b✝) * (a✝ - b✝) = a✝ * a✝ - a✝ * b✝ - (a✝ * b✝ - b✝ * b✝) -/ ring]
  --> ⊢ ∫ (x : X), f x * f x - f x * g x - (f x * g x - g x * g x) ∂μ = …
  rw [integral_sub (((F.mul F).sub (F.mul G)).int μ) (((F.mul G).sub (G.mul G)).int μ),integral_sub ((F.mul F).int μ) ((F.mul G).int μ),integral_sub ((F.mul G).int μ) ((G.mul G).int μ)];/-> ⊢ ∫ (a : X), f a * f a ∂μ - ∫ (a : X), f a * g a ∂μ - (∫ (a : X), f a * g a ∂μ - ∫ (a : X), g a * g a ∂μ) = … -/ ring
lemma vac {f:X→ℝ}(F:Bc f)(c:ℝ):∫x,(f x-c)*(f x-c) ∂μ=va μ f+((∫x,f x ∂μ)-c)^2:=by
  rw [sqe μ F (.const c)];simp [va,integral_mul_const];/-> ⊢ ∫ (x : X), f x * f x ∂μ - 2 * ((∫ (a : X), f a ∂μ) * c) + c * c = ∫ (x : X), f x * f x ∂μ - (∫ (a : X), f a ∂μ) * ∫ (a : X), f a ∂μ + (∫ (a : X), f a ∂μ - c) ^ 2 -/ ring
lemma van {f:X→ℝ}(F:Bc f):0≤va μ f:=by
  simpa using (integral_nonneg fun _=>mul_self_nonneg _).trans_eq (vac μ F (∫x,f x ∂μ))
lemma Bc.ig {f:X×Y→ℝ}(F:Bc f):Bc fun x=>∫y,f (x,y) ∂ν:=by
  obtain ⟨c,C,h⟩:=F
  --> c : Continuous[instTopologicalSpaceProd, _] f;  C : ℝ;  h : ∀ (x : X × Y), ‖f x‖ ≤ C
  exact ⟨continuous_of_dominated (bound:=fun _=>C) (fun _=>Continuous.aestronglyMeasurable (by fun_prop)) (fun _=>.of_forall fun _=>h _) (by simp) (.of_forall fun _=>by fun_prop),_,fun x=>norm_integral_le_of_norm_le_const (.of_forall fun _=>h _)⟩
lemma efron {f u v:X×Y→ℝ}(F:Bc f)(U:Bc u)(V:Bc v)(a:∀x,va ν (fun y=>f (x,y))≤∫y,v (x,y) ∂ν)(b:∀y,va μ (fun x=>f (x,y))≤∫x,u (x,y) ∂μ):va (μ.prod ν) f≤∫x,u x+v x ∂μ.prod ν:=by
  have S{f:X×Y→ℝ}(F:Bc f):Bc fun y=>∫x,f (x,y) ∂μ:=(F.comp continuous_swap).ig μ
  have m:=F.ig ν
  --> m : Bc fun x => ∫ (y : Y), f (x, y) ∂ν
  have M:=m.comp (continuous_fst (Y:=Y))
  --> M : Bc fun x => ∫ (y : Y), f (x.1, y) ∂ν
  have n:=S F
  --> n : Bc fun y => ∫ (x : X), f (x, y) ∂μ
  have p{f:X×Y→ℝ}(F:Bc f):=integral_prod f (F.int (μ.prod ν))
  --> p : ∀ {f : X × Y → ℝ}, Bc f → ∫ (z : X × Y), f z ∂μ.prod ν = ∫ (x : X), ∫ (y : Y), f (x, y) ∂ν ∂μ
  have q{f:X×Y→ℝ}(F:Bc f):=integral_prod_symm f (F.int (μ.prod ν))
  --> q : ∀ {f : X × Y → ℝ}, Bc f → ∫ (z : X × Y), f z ∂μ.prod ν = ∫ (y : Y), ∫ (x : X), f (x, y) ∂μ ∂ν
  have A:=integral_mono ((((F.mul F).ig ν).sub (m.mul m)).int μ) ((V.ig ν).int μ) a
  --> A : ∫ (x : X), ∫ (y : Y), f (x, y) * f (x, y) ∂ν - (∫ (y : Y), f (x, y) ∂ν) * ∫ (y : Y), f (x, y) ∂ν ∂μ ≤ ∫ (x : X), ∫ (y : Y), v (x, y) ∂ν ∂μ
  have B:=integral_mono (((S (F.mul F)).sub (n.mul n)).int ν) ((S U).int ν) b
  --> B : ∫ (x : Y), ∫ (x_1 : X), f (x_1, x) * f (x_1, x) ∂μ - (∫ (x_1 : X), f (x_1, x) ∂μ) * ∫ (x_1 : X), f (x_1, x) ∂μ ∂ν ≤ ∫ (x : Y), ∫ (x_1 : X), u (x_1, x) ∂μ ∂ν
  rw [integral_sub (((F.mul F).ig ν).int μ) ((m.mul m).int μ),←p (F.mul F),←p V] at A
  --> A : ∫ (z : X × Y), f z * f z ∂μ.prod ν - ∫ (a : X), (∫ (y : Y), f (a, y) ∂ν) * ∫ (y : Y), f (a, y) ∂ν ∂μ ≤ ∫ (z : X × Y), v z ∂μ.prod ν
  rw [integral_sub ((S (F.mul F)).int ν) ((n.mul n).int ν),←q (F.mul F),←q U] at B
  --> B : ∫ (z : X × Y), f z * f z ∂μ.prod ν - ∫ (a : Y), (∫ (x : X), f (x, a) ∂μ) * ∫ (x : X), f (x, a) ∂μ ∂ν ≤ ∫ (z : X × Y), u z ∂μ.prod ν
  have G:=F.sub M
  --> G : Bc fun x => f x - ∫ (y : Y), f (x.1, y) ∂ν
  have k:=n.sub (.const (∫x,f x ∂μ.prod ν))
  --> k : Bc fun x => ∫ (x_1 : X), f (x_1, x) ∂μ - ∫ (x : X × Y), f x ∂μ.prod ν
  have C:=integral_mono ((k.mul k).int ν) ((S (G.mul G)).int ν) fun y=>by
    --> y : Y
    --> ⊢ (∫ (x : X), f (x, y) ∂μ - ∫ (x : X × Y), f x ∂μ.prod ν) * (∫ (x : X), f (x, y) ∂μ - ∫ (x : X × Y), f x ∂μ.prod ν) ≤ ∫ (x : X), (f (x, y) - ∫ (y_1 : Y), f ((x, y).1, y_1) ∂ν) * (f (x, y) - ∫ (y_1 : Y), f ((x, y).1, y_1) ∂ν) ∂μ
    have f':=F.comp (Continuous.prodMk_left y)
    --> f' : Bc fun x => f (x, y)
    have:=van μ (f'.sub m)
    --> this : 0 ≤ va μ fun x => f (x, y) - ∫ (y : Y), f (x, y) ∂ν
    rw [va,integral_sub (f'.int μ) (m.int μ),←p F] at this;/-> this : 0 ≤ ∫ (x : X), (f (x, y) - ∫ (y : Y), f (x, y) ∂ν) * (f (x, y) - ∫ (y : Y), f (x, y) ∂ν) ∂μ - (∫ (a : X), f (a, y) ∂μ - ∫ (z : X × Y), f z ∂μ.prod ν) * (∫ (a : X), f (a, y) ∂μ - ∫ (z : X × Y), f z ∂μ.prod ν) -/ exact sub_nonneg.1 this
  --> C : ∫ (x : Y), (∫ (x_1 : X), f (x_1, x) ∂μ - ∫ (x : X × Y), f x ∂μ.prod ν) * (∫ (x_1 : X), f (x_1, x) ∂μ - ∫ (x : X × Y), f x ∂μ.prod ν) ∂ν ≤ ∫ (x : Y), ∫ (x_1 : X), (f (x_1, x) - ∫ (y : Y), f ((x_1, x).1, y) ∂ν) * (f (x_1, x) - ∫ (y : Y), f ((x_1, x).1, y) ∂ν) ∂μ ∂ν
  rw [vac ν n,←q (G.mul G),sqe _ F M,p (F.mul M),p (M.mul M),va,←q F] at C
  simp [integral_mul_const] at C
  --> C : ∫ (x : Y), (∫ (x_1 : X), f (x_1, x) ∂μ) * ∫ (x_1 : X), f (x_1, x) ∂μ ∂ν ≤ ∫ (x : X × Y), f x * f x ∂μ.prod ν - 2 * ∫ (x : X), (∫ (y : Y), f (x, y) ∂ν) * ∫ (y : Y), f (x, y) ∂ν ∂μ + ∫ (x : X), (∫ (y : Y), f (x, y) ∂ν) * ∫ (y : Y), f (x, y) ∂ν ∂μ + (∫ (z : X × Y), f z ∂μ.prod ν) * ∫ (z : X × Y), f z ∂μ.prod ν
  rw [va,integral_add (U.int _) (V.int _)];/-> ⊢ ∫ (x : X × Y), f x * f x ∂μ.prod ν - (∫ (x : X × Y), f x ∂μ.prod ν) * ∫ (x : X × Y), f x ∂μ.prod ν ≤ ∫ (a : X × Y), u a ∂μ.prod ν + ∫ (a : X × Y), v a ∂μ.prod ν -/ linarith
end
def v3 (x:ℝ×ℝ×ℝ):Space:=!₂[x.1,x.2.1,x.2.2]
lemma v3i (f:Space→ℝ):∫x,f (v3 x)=∫x,f x := …  -- left out, as it's proved elsewhere
def gr (f:Space→ℝ)(x:Space):=∑k,pd k f x*pd k f x
lemma N1.gr {f}(F:N1 f):Ni (gr f):=Ni.sum _ fun k _=>(F.p k).mul (F.p k)
lemma poin {a}(h:0<a)(A){f}(F:N1 f):a*(∫x,ga a A x*(f x*f x))≤1/2*(∫x,ga a A x*gr f x)+a/vol a*(∫x,ga a A x*f x)^2:=by
  have s:0<√(π/a):=by positivity
  let w:=fun x:ℝ=>ENNReal.ofReal (exp (-a*x^2)/√(π/a))
  have mw:Measurable w:=by fun_prop
  have tw(x):(w x).toReal=exp (-a*x^2)/√(π/a):=ENNReal.toReal_ofReal (by positivity)
  let μ:=volume.withDensity w
  have i1(u:ℝ→ℝ):∫x,u x ∂μ=(∫x,exp (-a*x^2)*u x)/√(π/a):=by
    rw [integral_withDensity_eq_integral_toReal_smul mw (.of_forall fun _=>ENNReal.ofReal_lt_top),←integral_div];/-> ⊢ ∫ (x : ℝ), (w x).toReal • u x ∂volume = ∫ (a_1 : ℝ), rexp (-a * a_1 ^ 2) * u a_1 / √(π / a) -/ simp only [tw,smul_eq_mul,div_mul_eq_mul_div]
  have:IsProbabilityMeasure μ:=by
    have:=i1 fun _=>1
    --> this : ∫ (x : ℝ), 1 ∂μ = (∫ (x : ℝ), rexp (-a * x ^ 2) * 1) / √(π / a)
    simp only [mul_one,integral_gaussian,div_self s.ne',integral_const,smul_eq_mul] at this
    --> this : μ.real Set.univ = 1
    exact ⟨(ENNReal.toReal_eq_one_iff _).1 this⟩
  have i3(u:Space→ℝ):∫x,u (A+v3 x) ∂μ.prod (μ.prod μ)=(∫x,ga a A x*u x)/vol a:=by
    rw [prod_withDensity mw mw,prod_withDensity mw (by fun_prop),integral_withDensity_eq_integral_toReal_smul (by fun_prop) (.of_forall fun _=>by simp only [w];finiteness),←integral_add_left_eq_self (fun x=>ga a A x*u x) A,←v3i,←integral_div]
    --> ⊢ ∫ (x : ℝ × ℝ × ℝ), (w x.1 * (w x.2.1 * w x.2.2)).toReal • u (A + v3 x) ∂volume.prod (volume.prod volume) = ∫ (a_1 : ℝ × ℝ × ℝ), ga a A (A + v3 a_1) * u (A + v3 a_1) / vol a
    congr 1;ext x;simp only [ENNReal.toReal_mul,tw,ga,d2,mul_add,exp_add];simp [v3,vol];/-> x : ℝ × ℝ × ℝ  ⊢ rexp (-(a * x.1 ^ 2)) / √(π / a) * (rexp (-(a * x.2.1 ^ 2)) / √(π / a) * (rexp (-(a * x.2.2 ^ 2)) / √(π / a))) * u (A + !₂[x.1, x.2.1, x.2.2]) = rexp (-(a * x.1 ^ 2)) * rexp (-(a * x.2.1 ^ 2)) * rexp (-(a * x.2.2 ^ 2)) * u (A + !₂[x.1, x.2.1, x.2.2]) / √(π / a) ^ 3 -/ ring
  let d:=fun k x=>1/(2*a)*(pd k f x*pd k f x)
  have D(k):Ni (d k):=((F.p k).mul (F.p k)).cm _
  have one(k)(l:ℝ→Space)(e:∀t,l t=l 0+t•ee k):va μ (fun t=>f (l t))≤∫t,d k (l t) ∂μ:=by
    generalize l 0=B at e;simp only [e]
    --> B : Space;  e : ∀ (t : ℝ), l t = B + t • ee k
    --> ⊢ (va μ fun t => f (B + t • ee k)) ≤ ∫ (t : ℝ), d k (B + t • ee k) ∂μ
    have c:Continuous fun t:ℝ=>B+t•ee k:=by fun_prop
    have b:=F.n.b.comp c
    --> b : Bc fun x => f (B + x • ee k)
    have p:=poin1 h (b.sub (.const (f B))) ((F.p k).b.comp c) (fun t=>(lined F.d B _ t).sub_const _) (by simp)
    --> p : 2 * a * ∫ (x : ℝ), rexp (-a * x ^ 2) * ((f (B + x • ee k) - f B) * (f (B + x • ee k) - f B)) ≤ ∫ (x : ℝ), rexp (-a * x ^ 2) * (pd k f (B + x • ee k) * pd k f (B + x • ee k))
    refine ((le_add_of_nonneg_right (sq_nonneg _)).trans_eq (vac μ b (f B)).symm).trans ?_
    --> ⊢ ∫ (x : ℝ), (f (B + x • ee k) - f B) * (f (B + x • ee k) - f B) ∂μ ≤ ∫ (t : ℝ), d k (B + t • ee k) ∂μ
    simp only [d];rw [integral_const_mul,i1,i1,←mul_div_assoc];apply div_le_div_of_nonneg_right _ s.le
    --> ⊢ ∫ (x : ℝ), rexp (-a * x ^ 2) * ((f (B + x • ee k) - f B) * (f (B + x • ee k) - f B)) ≤ 1 / (2 * a) * ∫ (x : ℝ), rexp (-a * x ^ 2) * (pd k f (B + x • ee k) * pd k f (B + x • ee k))
    rwa [one_div,le_inv_mul_iff₀ (by positivity)]
  have c:Continuous fun x=>A+v3 x:=by unfold v3;/-> ⊢ Continuous fun x => A + !₂[x.1, x.2.1, x.2.2] -/ fun_prop
  have E:=efron μ (μ.prod μ) (F.n.b.comp c) ((D 0).b.comp c) (((D 1).add (D 2)).b.comp c) (fun x=>by
    --> x : ℝ
    --> ⊢ (va (μ.prod μ) fun y => f (A + v3 (x, y))) ≤ ∫ (y : ℝ × ℝ), d 1 (A + v3 (x, y)) + d 2 (A + v3 (x, y)) ∂μ.prod μ
    have c:Continuous fun y=>A+v3 (x,y):=c.comp (by fun_prop)
    refine efron μ μ (F.n.b.comp c) ((D 1).b.comp c) ((D 2).b.comp c) (fun y=>one _ _ ?_) (fun y=>one _ _ ?_)<;>
    (intro t;ext i;fin_cases i<;>simp [v3])) (fun y=>one _ _ (by intro t;ext i;/-> y : ℝ × ℝ;  t : ℝ;  i : Fin 3  ⊢ (A + v3 (t, y)).ofLp i = (A + v3 (0, y) + t • ee 0).ofLp i -/ fin_cases i<;>simp [v3]))
  --> E : (va (μ.prod (μ.prod μ)) fun x => f (A + v3 x)) ≤ ∫ (x : ℝ × ℝ × ℝ), d 0 (A + v3 x) + (d 1 (A + v3 x) + d 2 (A + v3 x)) ∂μ.prod (μ.prod μ)
  have e(x):d 0 x+(d 1 x+d 2 x)=gr f x/(2*a):=by simp only [d,gr,Fin.sum_univ_three];/-> ⊢ 1 / (2 * a) * (pd 0 f x * pd 0 f x) + (1 / (2 * a) * (pd 1 f x * pd 1 f x) + 1 / (2 * a) * (pd 2 f x * pd 2 f x)) = (pd 0 f x * pd 0 f x + pd 1 f x * pd 1 f x + pd 2 f x * pd 2 f x) / (2 * a) -/ ring
  simp only [e,va,integral_div] at E
  --> E : ∫ (x : ℝ × ℝ × ℝ), f (A + v3 x) * f (A + v3 x) ∂μ.prod (μ.prod μ) - (∫ (x : ℝ × ℝ × ℝ), f (A + v3 x) ∂μ.prod (μ.prod μ)) * ∫ (x : ℝ × ℝ × ℝ), f (A + v3 x) ∂μ.prod (μ.prod μ) ≤ (∫ (a : ℝ × ℝ × ℝ), gr f (A + v3 a) ∂μ.prod (μ.prod μ)) / (2 * a)
  rw [i3 fun x=>f x*f x,i3,i3] at E
  --> E : (∫ (x : Space), ga a A x * (f x * f x)) / vol a - (∫ (x : Space), ga a A x * f x) / vol a * ((∫ (x : Space), ga a A x * f x) / vol a) ≤ (∫ (x : Space), ga a A x * gr f x) / vol a / (2 * a)
  have v:=volp h
  --> v : 0 < vol a
  generalize (∫x,ga a A x*(f x*f x))=X at *
  --> X : ℝ;  E : X / vol a - … ≤ …
  --> ⊢ a * X ≤ (1 / 2 * ∫ (x : Space), ga a A x * gr f x) + a / vol a * (∫ (x : Space), ga a A x * f x) ^ 2
  field_simp at E ⊢;/-> E : (X * vol a - (∫ (x : Space), ga a A x * f x) ^ 2) * 2 * a ≤ vol a * ∫ (x : Space), ga a A x * gr f x  ⊢ X * vol a * 2 * a ≤ (vol a * ∫ (x : Space), ga a A x * gr f x) + (∫ (x : Space), ga a A x * f x) ^ 2 * 2 * a -/ linarith
section
variable {X:Type}[NormedAddCommGroup X][NormedSpace ℝ X]
structure Te (f:X→ℝ):Prop where
  s:ContDiff ℝ (⊤:ℕ∞) f
  k:HasCompactSupport f
variable {f:X→ℝ}
lemma Te.d (F:Te f):Differentiable ℝ f:=F.s.differentiable (by simp)
lemma Te.pd (F:Te f)(v):Te fun x=>fderiv ℝ f x v:=⟨(F.s.fderiv_right (by simp)).clm_apply contDiff_const,F.k.fderiv_apply ℝ v⟩
lemma Te.sq (F:Te f):Te fun x=>f x^2:=⟨F.s.pow 2,F.k.comp_left (g:=fun x:ℝ=>x^2) (by simp)⟩
variable [MeasureSpace X][BorelSpace X][FiniteDimensional ℝ X][(volume:Measure X).IsAddHaarMeasure]
lemma Te.i (F:Te f):Integrable f:=F.s.continuous.integrable_of_hasCompactSupport F.k
lemma Te.mi (F:Te f){g:X→ℝ}(c:Continuous g):Integrable fun x=>g x*f x:=(c.mul F.s.continuous).integrable_of_hasCompactSupport F.k.mul_left
lemma Te.z (F:Te f)(v):HI (fun x=>fderiv ℝ f x v) 0:=⟨(F.pd v).i,by
  --> ⊢ ∫ (x : X), (fun x => (fderiv ℝ f x) v) x = 0
  simpa using integral_mul_fderiv_eq_neg_fderiv_mul_of_integrable (μ:=volume) (f:=fun _=>(1:ℝ)) (g:=f) (v:=v) (by simp) (by simpa using (F.pd v).i) (by simpa using F.i) (by simp) (fun x _=>F.d x)⟩
lemma hardy (F:Te f)(L:X→Space)(A:Space)(v:Fin 3→X)(s:ContDiff ℝ (⊤:ℕ∞) L)(l:∀x k (t:ℝ),L (x+t•v k)=L x+t•ee k):
  ∃u,HI (fun x=>1/‖L x-A‖^2*f x^2) u∧u≤4*∑k,∫x,fderiv ℝ f x (v k)^2:=by
  have c:ContDiff ℝ (⊤:ℕ∞) fun x=>d2 (L x) A:=ContDiff.comp (g:=fun x=>d2 x A) (by unfold d2;fun_prop) s
  have cc:=c.continuous
  --> cc : Continuous[PseudoMetricSpace.toUniformSpace.toTopologicalSpace, _] fun x => d2 (L x) A
  have cf:=F.s.continuous
  --> cf : Continuous[PseudoMetricSpace.toUniformSpace.toTopologicalSpace, _] f
  set K:=4*∑k,∫x,fderiv ℝ f x (v k)^2
  --> ⊢ ∃ u, HI (fun x => 1 / ‖L x - A‖ ^ 2 * f x ^ 2) u ∧ u ≤ K
  have key(e:ℝ)(he:0<e):∫⁻x,ENNReal.ofReal (d2 (L x) A/(d2 (L x) A+e)^2*f x^2)≤ENNReal.ofReal K:=by
    have p(x):0<d2 (L x) A+e:=by linarith [d2p (L x) A]
    have T (k):Te fun x=>(L x k-A k)/(d2 (L x) A+e)*f x^2:=⟨((ContDiff.comp (g:=fun x:Space=>x k-A k) (by fun_prop) s).div (c.add contDiff_const) fun x=>(p x).ne').mul F.sq.s,F.sq.k.mul_left⟩
    have I:=F.sq.mi (g:=fun x=>d2 (L x) A/(d2 (L x) A+e)^2) (cc.div (by fun_prop) fun x=>(pow_pos (p x) 2).ne')
    --> I : Integrable (fun x => d2 (L x) A / (d2 (L x) A + e) ^ 2 * f x ^ 2) volume
    rw [←ofReal_integral_eq_lintegral_ofReal I (.of_forall fun x=>by have:=d2p (L x) A;simp only [Pi.zero_apply];/-> x : X;  this : 0 ≤ d2 (L x) A  ⊢ 0 ≤ d2 (L x) A / (d2 (L x) A + e) ^ 2 * f x ^ 2 -/ positivity)]
    --> ⊢ ENNReal.ofReal (∫ (x : X), d2 (L x) A / (d2 (L x) A + e) ^ 2 * f x ^ 2) ≤ ENNReal.ofReal K
    apply ENNReal.ofReal_le_ofReal
    --> ⊢ ∫ (x : X), d2 (L x) A / (d2 (L x) A + e) ^ 2 * f x ^ 2 ≤ K
    refine ((hi I).le (((HI.su fun k=>hi (F.pd (v k)).sq.i).cm 4).add ((HI.su fun k=>(T k).z (v k)).cm 2)) fun x=>?_).trans (by simp [K])
    --> x : X
    --> ⊢ … ≤ 4 * ∑ i, (fderiv ℝ f x) (v i) ^ 2 + 2 * ∑ i, (fderiv ℝ (fun x => ((L x).ofLp i - A.ofLp i) / (d2 (L x) A + e) * f x ^ 2) x) (v i)
    have q:=p x
    --> q : 0 < d2 (L x) A + e
    have D(k):fderiv ℝ (fun x=>(L x k-A k)/(d2 (L x) A+e)*f x^2) x (v k)=(d2 (L x) A+e-2*(L x k-A k)^2)*(f x/(d2 (L x) A+e))^2+2*(L x k-A k)*(f x/(d2 (L x) A+e))*fderiv ℝ f x (v k):=by
      apply linee (T k).d;simp only [l,show ∀t:ℝ,(L x+t•ee k) k=L x k+t by simp]
      --> ⊢ HasDerivAt (fun t => ((L x).ofLp k + t - A.ofLp k) / (d2 (L x + t • ee k) A + e) * f (x + t • v k) ^ 2) (… + …) 0
      refine (((((hasDerivAt_id' _).const_add _).sub_const _).fun_div ((d2d (L x) A k).add_const e) (by simpa using q.ne')).fun_mul ((lined F.d x (v k) 0).fun_pow 2)).congr_deriv ?_
      --> ⊢ (1 * (d2 (L x + 0 • ee k) A + e) - ((L x).ofLp k + 0 - A.ofLp k) * (2 * ((L x).ofLp k - A.ofLp k))) / (d2 (L x + 0 • ee k) A + e) ^ 2 * f (x + 0 • v k) ^ 2 + ((L x).ofLp k + 0 - A.ofLp k) / (d2 (L x + 0 • ee k) A + e) * (↑2 * f (x + 0 • v k) ^ (2 - 1) * (fderiv ℝ f (x + 0 • v k)) (v k)) = … + …
      simp;/-> ⊢ (d2 (L x) A + e - ((L x).ofLp k - A.ofLp k) * (2 * ((L x).ofLp k - A.ofLp k))) / (d2 (L x) A + e) ^ 2 * f x ^ 2 + ((L x).ofLp k - A.ofLp k) / (d2 (L x) A + e) * (2 * f x * (fderiv ℝ f x) (v k)) = … -/ field_simp
    rw [div_mul_eq_mul_div,mul_div_assoc,←div_pow]
    --> ⊢ d2 (L x) A * (f x / (d2 (L x) A + e)) ^ 2 ≤ …
    simp only [D];generalize f x/(d2 (L x) A+e)=w
    --> w : ℝ
    --> ⊢ d2 (L x) A * w ^ 2 ≤ 4 * ∑ i, (fderiv ℝ f x) (v i) ^ 2 + 2 * ∑ x_1, ((d2 (L x) A + e - 2 * ((L x).ofLp x_1 - A.ofLp x_1) ^ 2) * w ^ 2 + 2 * ((L x).ofLp x_1 - A.ofLp x_1) * w * (fderiv ℝ f x) (v x_1))
    have:0≤∑k,(2*fderiv ℝ f x (v k)+(L x k-A k)*w)^2+6*e*w^2:=by positivity
    simp only [Fin.sum_univ_three,d2] at this ⊢;/-> this : 0 ≤ (2 * (fderiv ℝ f x) (v 0) + ((L x).ofLp 0 - A.ofLp 0) * w) ^ 2 + (2 * (fderiv ℝ f x) (v 1) + ((L x).ofLp 1 - A.ofLp 1) * w) ^ 2 + (2 * (fderiv ℝ f x) (v 2) + ((L x).ofLp 2 - A.ofLp 2) * w) ^ 2 + 6 * e * w ^ 2  ⊢ (long) -/ linarith
  have B:∫⁻x,ENNReal.ofReal (1/d2 (L x) A*f x^2)≤ENNReal.ofReal K:=by
    refine le_trans (le_of_eq (lintegral_congr fun x=>?_)) ((lintegral_liminf_le (u:=atTop) (f:=fun (n:ℕ) x=>ENNReal.ofReal (d2 (L x) A/(d2 (L x) A+1/(n+1))^2*f x^2)) fun n=>by have:=cc.measurable;fun_prop).trans (liminf_le_of_frequently_le' (.of_forall fun n=>key _ (by positivity))))
    --> x : X
    --> ⊢ … = liminf (fun i => ENNReal.ofReal (d2 (L x) A / (d2 (L x) A + 1 / (↑i + 1)) ^ 2 * f x ^ 2)) atTop
    refine (Tendsto.liminf_eq (ENNReal.tendsto_ofReal (Tendsto.mul_const _ ?_))).symm
    --> ⊢ Tendsto (fun i => d2 (L x) A / (d2 (L x) A + 1 / (↑i + 1)) ^ 2) atTop (𝓝 (1 / d2 (L x) A))
    generalize d2 (L x) A=d
    --> d : ℝ  ⊢ Tendsto (fun i => d / (d + 1 / (↑i + 1)) ^ 2) atTop (𝓝 (1 / d))
    by_cases z:d=0;/-> z : d = 0 -/ simp [z]
    --> z : ¬d = 0
    rw [show 1/d=d/(d+0)^2 by rw [add_zero];/-> ⊢ 1 / d = d / d ^ 2 -/ field_simp]
    --> ⊢ Tendsto (fun i => d / (d + 1 / (↑i + 1)) ^ 2) atTop (𝓝 (d / (d + 0) ^ 2))
    exact tendsto_const_nhds.div ((tendsto_one_div_add_atTop_nhds_zero_nat.const_add d).pow 2) (by simpa)
  simp only [←d2n]
  --> ⊢ ∃ u, HI (fun x => 1 / d2 (L x) A * f x ^ 2) u ∧ u ≤ K
  have p:0≤ᵐ[volume] fun x=>1/d2 (L x) A*f x^2:=.of_forall fun x=>by have:=d2p (L x) A;simp only [Pi.zero_apply];/-> x : X;  this : 0 ≤ d2 (L x) A  ⊢ 0 ≤ 1 / d2 (L x) A * f x ^ 2 -/ positivity
  have I:Integrable fun x=>1/d2 (L x) A*f x^2:=⟨Measurable.aestronglyMeasurable (by have:=cc.measurable;fun_prop),(hasFiniteIntegral_iff_ofReal p).2 (B.trans_lt ENNReal.ofReal_lt_top)⟩
  rw [←ofReal_integral_eq_lintegral_ofReal I p,ENNReal.ofReal_le_ofReal_iff (by positivity)] at B
  --> B : ∫ (x : X), 1 / d2 (L x) A * f x ^ 2 ≤ K
  exact ⟨_,hi I,B⟩
lemma hardy1 (F:Te f)(L:X→Space)(A:Space)(v:Fin 3→X)(s:ContDiff ℝ (⊤:ℕ∞) L)(l:∀x k (t:ℝ),L (x+t•v k)=L x+t•ee k):Integrable fun x=>1/‖L x-A‖*f x^2:=by
  obtain ⟨u,h,_⟩:=hardy F L A v s l
  --> u : ℝ;  h : HI (fun x => 1 / ‖L x - A‖ ^ 2 * f x ^ 2) u
  --> right✝ : u ≤ 4 * ∑ k, ∫ (x : X), (fderiv ℝ f x) (v k) ^ 2
  refine (h.add (hi F.sq.i)).1.mono' (Measurable.aestronglyMeasurable (by have:=s.continuous.measurable;have:=F.s.continuous.measurable;fun_prop)) (.of_forall fun x=>?_)
  --> x : X  ⊢ ‖1 / ‖L x - A‖ * f x ^ 2‖ ≤ 1 / ‖L x - A‖ ^ 2 * f x ^ 2 + f x ^ 2
  rw [norm_of_nonneg (by positivity),←one_div_pow];generalize 1/‖L x-A‖=t;/-> t : ℝ  ⊢ t * f x ^ 2 ≤ t ^ 2 * f x ^ 2 + f x ^ 2 -/ nlinarith [sq_nonneg ((t-1/2)*f x),sq_nonneg (f x)]
end
abbrev Cf (n:ℕ):=Fin n→Space
instance (n):(volume:Measure (Cf n)).IsAddHaarMeasure:=Measure.pi.isAddHaarMeasure _
def dd {n}(i:Fin n)(k:Fin 3)(f:Cf n→ℝ)(x:Cf n):=fderiv ℝ f x (Pi.single i (ee k))
def ki {n}(i:Fin n)(f:Cf n→ℝ):=∑k,∫x,dd i k f x^2
lemma Te.ki {n}{f:Cf n→ℝ}(F:Te f)(i):HI (fun x=>∑k,dd i k f x^2) (ki i f):=HI.su fun _=>hi (F.pd _).sq.i
def az (z:ℝ):Space:=!₂[0,0,z]
def mol (a b c:ℝ):=molecule 9 5 [(4,az a),(1,az b),(4,az c)]
lemma azn (a b):‖az a-az b‖=|a-b|:=by rw [←sqrt_sq (norm_nonneg _),←d2n];simp [d2,az,sqrt_sq_eq_abs]
def nr (a b c:ℝ):=4/|a-b|+16/|a-c|+4/|b-c|
lemma pote (a b c x):(mol a b c).potential x=∑i,∑j∈Iio i,1/‖x i-x j‖-∑i,(4*(1/‖x i-az a‖)+1/‖x i-az b‖+4*(1/‖x i-az c‖))+nr a b c:=by
  simp [mol,molecule,coulomb,nuclearRepulsion,azn,nr,div_eq_mul_inv,add_assoc];/-> ⊢ 4 * 4 = 16 ∨ a - c = 0 -/ norm_num
lemma kine (a b c f x):kinetic (mol a b c).mass f x=1/2*∑i,∑k,dd i k f x^2:=by
  simp [kinetic,mol,molecule,dd,mul_sum,div_eq_inv_mul]
lemma Te.ha {f:Cf 9→ℝ}(F:Te f)(i A):∃u,HI (fun x=>1/‖x i-A‖^2*f x^2) u∧u≤4*P.ki i f:=hardy F (fun x=>x i) A (fun k=>Pi.single i (ee k)) (by fun_prop) (by simp)
lemma Te.pot {f:Cf 9→ℝ}(F:Te f)(a b c):HI (fun x=>(mol a b c).potential x*f x^2) ((mol a b c).energy f-1/2*∑i,P.ki i f):=by
  have n(i A):=hi (hardy1 F (fun x=>x i) A (fun k=>Pi.single i (ee k)) (by fun_prop) (by simp))
  --> n : ∀ (i : Fin 9) (A : Space), HI (fun x => 1 / ‖x i - A‖ * f x ^ 2) (∫ (x : Cf 9), 1 / ‖x i - A‖ * f x ^ 2)
  have e(i j:Fin 9)(h:j∈Iio i):=hi (hardy1 F (fun x=>x i-x j) 0 (fun k=>Pi.single i (ee k)) (by fun_prop) (by intros;simp [(mem_Iio.1 h).ne];/-> i j : Fin 9;  h : j ∈ Iio i;  x✝ : Cf 9;  k✝ : Fin 3  ⊢ x✝ i + t✝ • ee k✝ - x✝ j = x✝ i - x✝ j + t✝ • ee k✝ -/ abel))
  --> e : ∀ (i j : Fin 9), j ∈ Iio i → HI (fun x => 1 / ‖x i - x j - 0‖ * f x ^ 2) (∫ (x : Cf 9), 1 / ‖x i - x j - 0‖ * f x ^ 2)
  have I:Integrable fun x=>(mol a b c).potential x*f x^2:=((((HI.su fun i=>HI.sum _ (e i)).sub (HI.su fun i=>(((n i (az a)).cm 4).add (n i (az b))).add ((n i (az c)).cm 4))).add ((hi F.sq.i).cm (nr a b c))).eq (fun x=>by simp only [pote,add_mul,sub_mul,sum_mul,mul_assoc,sub_zero]) rfl).1
  refine ⟨I,?_⟩
  --> ⊢ ∫ (x : Fin 9 → Space), … x = (mol a b c).energy f - 1 / 2 * ∑ i, P.ki i f
  simp only [Particles.energy,kine];rw [(((HI.su F.ki).cm (1/2)).add (hi I)).2];/-> ⊢ ∫ (x : Fin 9 → Space), (mol a b c).potential x * f x ^ 2 = (1 / 2 * ∑ i, P.ki i f + ∫ (x : Cf 9), (mol a b c).potential x * f x ^ 2) - 1 / 2 * ∑ i, P.ki i f -/ ring
lemma bdd (a b c):BddBelow ((mol a b c).energy '' {f|(mol a b c).IsState f}):=by
  refine ⟨-8100,?_⟩;rintro _ ⟨f,⟨s,k,_,n⟩,rfl⟩
  --> f : (Fin 9 → Space) → ℝ;  s : ContDiff ℝ (↑⊤) f;  k : HasCompactSupport f
  --> left✝ : (mol a b c).Allowed f;  n : ∫ (x : Fin 9 → Space), f x ^ 2 = 1
  --> ⊢ -8100 ≤ (mol a b c).energy f
  have F:Te f:=⟨s,k⟩
  choose u h l using F.ha
  --> u : Fin 9 → Space → ℝ
  --> h : ∀ (i : Fin 9) (A : Space), HI (fun x => 1 / ‖x i - A‖ ^ 2 * f x ^ 2) (u i A)
  --> l : ∀ (i : Fin 9) (A : Space), u i A ≤ 4 * ki i f
  have H(i z):=((h i (az z)).cm (1/100)).add (HI.cm ⟨F.sq.i,n⟩ 100)
  --> H : ∀ (i : Fin 9) (z : ℝ), HI (fun x => 1 / 100 * (1 / ‖x i - az z‖ ^ 2 * f x ^ 2) + 100 * f x ^ 2) (1 / 100 * u i (az z) + 100 * 1)
  have:=((F.pot a b c).add (HI.su fun i=>(((H i a).cm 4).add (H i b)).add ((H i c).cm 4))).nn fun x=>by
    --> x : Fin 9 → Space
    --> ⊢ 0 ≤ (mol a b c).potential x * f x ^ 2 + ∑ i, (4 * (1 / 100 * (1 / ‖x i - az a‖ ^ 2 * f x ^ 2) + 100 * f x ^ 2) + (1 / 100 * (1 / ‖x i - az b‖ ^ 2 * f x ^ 2) + 100 * f x ^ 2) + 4 * (1 / 100 * (1 / ‖x i - az c‖ ^ 2 * f x ^ 2) + 100 * f x ^ 2))
    have q(r:ℝ):1/r*f x^2≤1/100*(1/r^2*f x^2)+100*f x^2:=by rw [←one_div_pow];/-> ⊢ 1 / r * f x ^ 2 ≤ 1 / 100 * ((1 / r) ^ 2 * f x ^ 2) + 100 * f x ^ 2 -/ nlinarith [sq_nonneg ((1/r-50)*f x),sq_nonneg (f x)]
    have p:0≤(∑i,∑j∈Iio i,1/‖x i-x j‖+nr a b c)*f x^2:=by unfold nr;/-> ⊢ 0 ≤ (∑ i, ∑ j < i, 1 / ‖x i - x j‖ + (4 / |a - b| + 16 / |a - c| + 4 / |b - c|)) * f x ^ 2 -/ positivity
    refine le_trans ?_ (add_le_add le_rfl (sum_le_sum (f:=fun i=>(4*(1/‖x i-az a‖)+1/‖x i-az b‖+4*(1/‖x i-az c‖))*f x^2) fun i _=>by linarith [q ‖x i-az a‖,q ‖x i-az b‖,q ‖x i-az c‖]))
    --> ⊢ 0 ≤ (mol a b c).potential x * f x ^ 2 + ∑ i, (4 * (1 / ‖x i - az a‖) + 1 / ‖x i - az b‖ + 4 * (1 / ‖x i - az c‖)) * f x ^ 2
    rw [←sum_mul,pote];/-> ⊢ 0 ≤ (∑ i, ∑ j < i, 1 / ‖x i - x j‖ - ∑ i, … + nr a b c) * f x ^ 2 + (∑ i, (4 * (1 / ‖x i - az a‖) + 1 / ‖x i - az b‖ + 4 * (1 / ‖x i - az c‖))) * f x ^ 2 -/ linarith
  --> this : 0 ≤ (mol a b c).energy f - 1 / 2 * ∑ i, ki i f + ∑ i, (4 * (1 / 100 * u i (az a) + 100 * 1) + (1 / 100 * u i (az b) + 100 * 1) + 4 * (1 / 100 * u i (az c) + 100 * 1))
  have:=this.trans (add_le_add le_rfl (sum_le_sum (g:=fun i=>1/2*ki i f+900) fun i _=>by linarith [l i (az a),l i (az b),l i (az c),(F.ki i).nn fun _=>by positivity]))
  --> this : 0 ≤ (mol a b c).energy f - 1 / 2 * ∑ i, ki i f + ∑ i, (1 / 2 * ki i f + 900)
  rw [sum_add_distrib,←mul_sum] at this;simp at this;/-> this : 0 ≤ (mol a b c).energy f - 2⁻¹ * ∑ i, ki i f + (2⁻¹ * ∑ i, ki i f + 9 * 900) -/ linarith
end P
end

noncomputable section
open MeasureTheory Real Finset Filter Topology
namespace P
set_option maxHeartbeats 250000
set_option maxRecDepth 10000
def de {α}[DecidableEq α](i j:α):ℝ:= if i=j then 1 else 0
lemma dec {α}[DecidableEq α](i j:α):de i j=de j i:=by simp [de,eq_comm]
def Ps {α}[Fintype α](Z:α→α→ℝ):=∀x:α→ℝ,0≤∑i,∑j,Z i j*(x i*x j)
def Gr {α}[Fintype α](M:α→α→ℝ):=∀Z,Ps Z→0≤∑i,∑j,Z i j*M i j
lemma rot {α β γ}{s:Finset α}{t:Finset β}{u:Finset γ}(f:α→β→γ→ℝ):∑i∈s,∑j∈t,∑k∈u,f i j k=∑k∈u,∑i∈s,∑j∈t,f i j k:=(sum_congr rfl fun _ _=>sum_comm).trans sum_comm
lemma sw {α β γ}{s:Finset α}{t:Finset β}{u:Finset γ}(f:α→β→γ→ℝ):∑i∈s,∑j∈t,∑k∈u,f i j k=∑i∈s,∑k∈u,∑j∈t,f i j k:= sum_congr rfl fun _ _=>sum_comm
macro "sc":tactic=>`(tactic|repeat (with_reducible refine Finset.sum_congr rfl fun _ _=>?_))
section
variable {α:Type}[Fintype α]{M N:α→α→ℝ}
lemma Gr.eq (h:Gr M)(e:∀i j,M i j=N i j):Gr N:=by rwa [←funext₂ e]
lemma Gr.add (h:Gr M)(k:Gr N):Gr fun i j=>M i j+N i j:=fun Z z=>by simpa [mul_add,sum_add_distrib] using add_nonneg (h Z z) (k Z z)
lemma Gr.dv (h:Gr M)(c:ℝ)(k:0≤c):Gr fun i j=>M i j/c:=fun Z z=>by simpa [sum_div,mul_div_assoc] using div_nonneg (h Z z) k
lemma Gr.sum {β}(s:Finset β){M:β→α→α→ℝ}(h:∀b,Gr (M b)):Gr fun i j=>∑b∈s,M b i j:=fun Z z=>by
  --> ⊢ 0 ≤ ∑ i, ∑ j, Z i j * (fun i j => ∑ b ∈ s, M b i j) i j
  simp only [mul_sum];rw [rot];/-> ⊢ 0 ≤ ∑ k ∈ s, ∑ i, ∑ j, Z i j * M k i j -/ exact sum_nonneg fun b _=>h b Z z
end
namespace Fk
variable {ι:Type}[Fintype ι][DecidableEq ι]
def an (i:ι)(f:List ι→ℝ):List ι→ℝ:=fun l=>f (i::l)
def cr (i:ι)(f:List ι→ℝ):List ι→ℝ|[]=>0|j::l=>de j i*f l-cr i (an j f) l
def ip:ℕ→(List ι→ℝ)→(List ι→ℝ)→ℝ|0,f,g=>f []*g []|n+1,f,g=>(∑i,ip n (an i f) (an i g))/(n+1)
def Al (f:List ι→ℝ):=∀u i j l,f (u++i::j::l)= -f (u++j::i::l)
variable {f g:List ι→ℝ}
lemma ipc (n)(f g:List ι→ℝ):ip n f g= ip n g f:=by
  induction n generalizing f g with
  |zero=>exact mul_comm _ _
  |succ n h=>simp only [ip,h (an _ f)]
lemma ips (n)(f g k:List ι→ℝ):ip n (f-g) k= ip n f k-ip n g k:=by
  induction n generalizing f g k with
  |zero=>exact sub_mul _ _ _
  |succ n h=>simp only [ip,←sub_div,←sum_sub_distrib,←h];/-> h : ∀ (f g k : List ι → ℝ), ip n (f - g) k = ip n f k - ip n g k  ⊢ (∑ i, ip n (an i (f - g)) (an i k)) / (↑n + 1) = (∑ x, ip n (an x f - an x g) (an x k)) / (↑n + 1) -/ rfl
lemma ipm (n)(c:ℝ)(f k:List ι→ℝ):ip n (c•f) k=c*ip n f k:=by
  induction n generalizing f k with
  |zero=>exact mul_assoc _ _ _
  |succ n h=>simp only [ip,←mul_div_assoc,mul_sum,←h];/-> h : ∀ (f k : List ι → ℝ), ip n (c • f) k = c * ip n f k  ⊢ (∑ i, ip n (an i (c • f)) (an i k)) / (↑n + 1) = (∑ x, ip n (c • an x f) (an x k)) / (↑n + 1) -/ rfl
lemma ips' (n)(f g k:List ι→ℝ):ip n k (f-g)= ip n k f-ip n k g:=by simp only [ipc n k,ips]
lemma ipm' (n)(c:ℝ)(f k:List ι→ℝ):ip n k (c•f)=c*ip n k f:=by simp only [ipc n k,ipm]
lemma ipg {α:Type}[Fintype α](n)(v:α→List ι→ℝ):Gr fun i j=>ip n (v i) (v j):=by
  induction n generalizing v with
  |zero=>exact fun Z z=>z _
  |succ n h=>exact (Gr.sum univ fun b=>h fun i=>an b (v i)).dv _ (by positivity)
lemma ipp (n)(f:List ι→ℝ):0≤ ip n f f:=by
  simpa using ipg n (fun _:Unit=>f) (fun _ _=>1) (fun x=>by simp [mul_self_nonneg])
lemma ipn (n)(f g:List ι→ℝ):∑i,ip n (an i f) (an i g)=(n+1)*ip (n+1) f g:=by rw [ip];/-> ⊢ ∑ i, ip n (an i f) (an i g) = (↑n + 1) * ((∑ i, ip n (an i f) (an i g)) / (↑n + 1)) -/ field_simp
lemma ac (i j:ι)(f):an j (cr i f)=de j i•f-cr i (an j f):= rfl
lemma Al.a (h:Al f)(i):Al (an i f):=fun u=>h (i::u)
lemma Al.s (h:Al f)(i j):an i (an j f)=(-1:ℝ)•an j (an i f):=by ext l;/-> l : List ι  ⊢ an i (an j f) l = (-1 • an j (an i f)) l -/ simpa [an] using h [] j i l
lemma crm (i:ι)(c:ℝ)(f l):cr i (c•f) l=c*cr i f l:=by
  induction l generalizing f with
  |nil=>simp [cr]
  |cons j l h=>rw [cr,cr,show an j (c•f)=c•an j f from rfl,h];simp;/-> j : ι;  h : ∀ (f : List ι → ℝ), cr i (c • f) l = c * cr i f l  ⊢ de j i * (c * f l) - c * cr i (an j f) l = c * (de j i * f l - cr i (an j f) l) -/ ring
lemma Al.c (h:Al f)(k):Al (cr k f):=by
  intro u i j l
  --> u : List ι;  i j : ι;  l : List ι  ⊢ cr k f (u ++ i :: j :: l) = -cr k f (u ++ j :: i :: l)
  induction u generalizing f with
  |nil=>simp only [List.nil_append,cr];rw [h.s j i,crm];simp only [an];/-> ⊢ de i k * f (j :: l) - (de j k * f (i :: l) - -1 * cr k (an i (an j f)) l) = -(de j k * f (i :: l) - (de i k * f (j :: l) - cr k (an i (an j f)) l)) -/ ring
  |cons a u H=>simp only [List.cons_append,cr];rw [H (h.a a),h u];/-> a : ι;  H : ∀ {f : List ι → ℝ}, Al f → cr k f (u ++ i :: j :: l) = -cr k f (u ++ j :: i :: l)  ⊢ de a k * -f (u ++ j :: i :: l) - -cr k (an a f) (u ++ j :: i :: l) = -(de a k * f (u ++ j :: i :: l) - cr k (an a f) (u ++ j :: i :: l)) -/ ring
lemma adj (n i)(f)(h:Al g):ip (n+1) (cr i f) g= ip n f (an i g):=by
  induction n generalizing f g with
  |zero=>simp [ip,an,cr,de]
  |succ n H=>
    --> H : ∀ {g : List ι → ℝ} (f : List ι → ℝ), Al g → ip (n + 1) (cr i f) g = ip n f (an i g)
    --> ⊢ ip (n + 1 + 1) (cr i f) g = ip (n + 1) f (an i g)
    rw [ip];simp only [ac,ips,ipm,H _ (h.a _)]
    --> ⊢ (∑ i_1, (de i_1 i * ip (n + 1) f (an i_1 g) - ip n (an i_1 f) (an i (an i_1 g)))) / (↑(n + 1) + 1) = ip (n + 1) f (an i g)
    have this (j):ip n (an j f) (an i (an j g))= -ip n (an j f) (an j (an i g)):=by rw [h.s,ipm'];/-> ⊢ -1 * ip n (an j f) (an j (an i g)) = -ip n (an j f) (an j (an i g)) -/ ring
    simp [this,sum_add_distrib,ipn,de];field_simp;/-> ⊢ ip (n + 1) f (an i g) * (1 + (↑n + 1)) = ip (n + 1) f (an i g) * (↑n + 1 + 1) -/ ring
lemma adj' (n i)(f)(h:Al g):ip (n+1) g (cr i f)= ip n (an i g) f:=by rw [ipc,adj _ _ _ h,ipc]
lemma cc (n i j)(h:Al f)(k:Al g):ip (n+2) (cr i f) (cr j g)=de i j*ip (n+1) f g-ip n (an j f) (an i g):=by
  rw [adj _ _ _ (k.c j),ac,ips',ipm',adj' _ _ _ h]
def g1 (f:List ι→ℝ)(i j):= ip 8 (an i f) (an j f)
def g2 (f:List ι→ℝ)(i j k l):= ip 7 (an j (an i f)) (an l (an k f))
lemma g2s (h:Al f)(i j k l):g2 f i j k l= -g2 f i j l k:=by unfold g2;rw [h.s l,ipm'];/-> ⊢ -1 * ip 7 (an j (an i f)) (an k (an l f)) = -ip 7 (an j (an i f)) (an k (an l f)) -/ ring
lemma g2w (h:Al f)(i j k l):g2 f i j k l=g2 f j i l k:=by unfold g2;rw [h.s l,h.s j,ipm',ipm];/-> ⊢ -1 * (-1 * ip 7 (an i (an j f)) (an k (an l f))) = ip 7 (an i (an j f)) (an k (an l f)) -/ ring
lemma gG (h:Al f)(p q r s):ip 9 (cr p (an q f)) (cr r (an s f))=de p r*g1 f q s+g2 f q r p s:=by
  rw [cc 7 _ _ (h.a _) (h.a _),g2s h];/-> ⊢ de p r * ip (7 + 1) (an q f) (an s f) - ip 7 (an r (an q f)) (an p (an s f)) = de p r * g1 f q s + -g2 f q r s p -/ rfl
lemma gQ (h:Al f)(p q r s):ip 11 (cr q (cr p f)) (cr s (cr r f))=g2 f p q r s-de p r*g1 f q s-de q s*g1 f p r+de p s*g1 f q r+de q r*g1 f p s+(de p r*de q s-de p s*de q r)*ip 9 f f:=by
  rw [cc 9 _ _ (h.c _) (h.c _),cc 8 _ _ h h]
  --> ⊢ de q s * (de p r * ip (8 + 1) f f - ip 8 (an r f) (an p f)) - ip 9 (an s (cr p f)) (an q (cr r f)) = …
  simp only [ac,ips,ips',ipm,ipm',adj 8 _ _ h,adj' 8 _ _ h,gG h]
  --> ⊢ … - (de q r * (de s p * ip 9 f f - ip 8 (an s f) (an p f)) - (de s p * ip 8 (an r f) (an q f) - (de p r * g1 f s q + g2 f s r p q))) = …
  rw [show g2 f s r p q=g2 f p q s r from ipc _ _ _,g2s h p q s,dec s p]
  --> ⊢ … - (de q r * (de p s * ip 9 f f - ip 8 (an s f) (an p f)) - (de p s * ip 8 (an r f) (an q f) - (de p r * g1 f s q + -g2 f p q r s))) = …
  simp only [g1,ipc 8 (an r f),ipc 8 (an s f)];/-> ⊢ de q s * (de p r * ip (8 + 1) f f - ip 8 (an p f) (an r f)) - (de q r * (de p s * ip 9 f f - ip 8 (an p f) (an s f)) - (de p s * ip 8 (an q f) (an r f) - (de p r * ip 8 (an q f) (an s f) + -g2 f p q r s))) = g2 f p q r s - de p r * ip 8 (an q f) (an s f) - de q s * ip 8 (an p f) (an r f) + de p s * ip 8 (an q f) (an r f) + de q r * ip 8 (an p f) (an s f) + … -/ ring
variable {α:Type}[Fintype α][DecidableEq α]
def G1 (f:List ι→ℝ)(e:α×Bool→ι)(p q):=∑a,g1 f (e (p,a)) (e (q,a))
def G2 (f:List ι→ℝ)(e:α×Bool→ι)(p q r s):=∑a,∑b,g2 f (e (p,a)) (e (q,b)) (e (r,a)) (e (s,b))
def P4 (Z:α→α→α→α→ℝ):=Ps fun i j:α×α=>Z i.1 i.2 j.1 j.2
lemma use {Z:α→α→α→α→ℝ}(z:P4 Z){M}(h:Gr M)(N:α→α→α→α→ℝ)(e:∀p q r s,M (p,q) (r,s)=N p q r s):0≤∑p,∑q,∑r,∑s,Z p q r s*N p q r s:=by
  simpa only [Fintype.sum_prod_type,e] using h _ z
def Du (A:α→α→ℝ)(W:α→α→α→α→ℝ)(E:ℝ):=∀(ι:Type)[Fintype ι][DecidableEq ι](f:List ι→ℝ)(e:α×Bool→ι),Al f→e.Injective→E*ip 9 f f≤∑p,∑q,A p q*G1 f e p q+∑p,∑q,∑r,∑s,W p q r s*G2 f e p q r s
lemma dual (A C g:α→α→ℝ)(W Q G T R:α→α→α→α→ℝ)(u v:ℝ)(hQ:P4 Q)(hG:P4 G)(hT:P4 T)(hC:Ps C)(hu:0≤u)(hv:0≤v)
 (h1:Ps fun a b=>A a b-(∑k,(Q k a b k+Q a k k b-2*Q k a k b-2*Q a k b k+G k a k b+3/2*T k a k b)-∑k,∑l,g k l*(G k l a b+G a b k l)+8*C a b-(16*u+v)*de a b))
 (hR:∀p q r s,R p q r s=W p q r s-Q p q r s-G r p q s+T s p q r+T r p q s/2+de q s*C p r-u*de p r*de q s)(h2:P4 fun p q r s=>R p q r s+R q p s r):
 Du A W (-(∑p,∑q,(4*Q p q p q-2*Q p q q p)+∑p,∑q,∑r,∑s,G p q r s*(g p q*g r s)+72*u+9*v)):=by
  intro ι _ _ f e h he
  --> ι : Type;  f : List ι → ℝ;  e : α × Bool → ι;  h : Al f;  he : Function.Injective e
  --> ⊢ -… * ip 9 f f ≤ ∑ p, ∑ q, A p q * G1 f e p q + ∑ p, ∑ q, ∑ r, ∑ s, W p q r s * G2 f e p q r s
  have D(p q a b):de (e (p,a)) (e (q,b))= if a=b then de p q else 0:=by by_cases a=b <;> simp [de,he.eq_iff, *]
  let γ:=G1 f e;let Γ:=G2 f e;let n:= ip 9 f f
  have q:=use hQ (Gr.sum univ fun a=>Gr.sum univ fun b=>ipg 11 fun i:α×α=>cr (e (i.2,b)) (cr (e (i.1,a)) f)) (fun p q r s=>Γ p q r s-2*(de p r*γ q s)-2*(de q s*γ p r)+de p s*γ q r+de q r*γ p s+n*(4*(de p r*de q s)-2*(de p s*de q r))) (by
    --> ⊢ ∀ (p q r s : α), ∑ b, ∑ b_1, ip 11 (cr (e ((p, q).2, b_1)) (cr (e ((p, q).1, b)) f)) (cr (e ((r, s).2, b_1)) (cr (e ((r, s).1, b)) f)) = Γ p q r s - 2 * (de p r * γ q s) - 2 * (de q s * γ p r) + de p s * γ q r + de q r * γ p s + n * (4 * (de p r * de q s) - 2 * (de p s * de q r))
    intros;simp [gQ h,D,γ,Γ,G1,G2,n];/-> p✝ q✝ r✝ s✝ : α  ⊢ (long) -/ ring)
  --> q : 0 ≤ ∑ p, ∑ q, ∑ r, ∑ s, Q p q r s * (Γ p q r s - 2 * (de p r * γ q s) - 2 * (de q s * γ p r) + de p s * γ q r + de q r * γ p s + n * (4 * (de p r * de q s) - 2 * (de p s * de q r)))
  have ad(x y z:List ι→ℝ):ip 9 (x+y) z= ip 9 x z+ip 9 y z:=by have:= ips 9 (x+y) y z;rw [add_sub_cancel_right] at this;/-> this : ip 9 x z = ip 9 (x + y) z - ip 9 y z -/ linarith
  have ad'(x y z:List ι→ℝ):ip 9 z (x+y)= ip 9 z x+ip 9 z y:=by simp only [ipc 9 z,ad]
  have x1(i j):ip 9 f (cr i (an j f))=g1 f i j:=adj' 8 _ _ h
  have x2(i j):ip 9 (cr i (an j f)) f=g1 f i j:=by rw [ipc,x1]
  have gg:=use hG (ipg 9 fun i:α×α=>cr (e (i.1,true)) (an (e (i.2,true)) f)+cr (e (i.1,false)) (an (e (i.2,false)) f)-g i.1 i.2•f) (fun p q r s=>de p r*γ q s+Γ q r p s-g p q*γ r s-g r s*γ p q+n*(g p q*g r s)) (by
    --> ⊢ ∀ (p q r s : α), ip 9 (cr (e ((p, q).1, true)) (an (e ((p, q).2, true)) f) + cr (e ((p, q).1, false)) (an (e ((p, q).2, false)) f) - g (p, q).1 (p, q).2 • f) (cr (e ((r, s).1, true)) (an (e ((r, s).2, true)) f) + cr (e ((r, s).1, false)) (an (e ((r, s).2, false)) f) - g (r, s).1 (r, s).2 • f) = de p r * γ q s + Γ q r p s - g p q * γ r s - g r s * γ p q + n * (g p q * g r s)
    intros;simp [ips,ips',ipm,ipm',ad,ad',x1,x2,gG h,D,γ,Γ,G1,G2,n];ring)
  --> gg : 0 ≤ ∑ p, ∑ q, ∑ r, ∑ s, G p q r s * (de p r * γ q s + Γ q r p s - g p q * γ r s - g r s * γ p q + n * (g p q * g r s))
  let V(a b)(i:α×α):=cr (e (i.1,a)) (an (e (i.2,b)) f)
  have t:=use hT (((ipg 9 (V true false)).add (ipg 9 (V false true))).add ((ipg 9 fun i=>V true true i-V false false i).dv 2 (by simp))) (fun p q r s=>3/2*(de p r*γ q s)-Γ q r s p-1/2*Γ q r p s) (by
    --> ⊢ ∀ (p q r s : α), ip 9 (V true false (p, q)) (V true false (r, s)) + ip 9 (V false true (p, q)) (V false true (r, s)) + ip 9 (V true true (p, q) - V false false (p, q)) (V true true (r, s) - V false false (r, s)) / 2 = 3 / 2 * (de p r * γ q s) - Γ q r s p - 1 / 2 * Γ q r p s
    intro p q r s
    --> p q r s : α
    have this (i j a b):g2 f i j (e (s,a)) (e (p,b))= -g2 f i j (e (p,b)) (e (s,a)):=g2s h ..
    simp [V,ips,ips',gG h,D,γ,Γ,G1,G2,this];ring)
  --> t : 0 ≤ ∑ p, ∑ q, ∑ r, ∑ s, T p q r s * (3 / 2 * (de p r * γ q s) - Γ q r s p - 1 / 2 * Γ q r p s)
  let O:=(univ.image e)ᶜ
  have so(F:ι→ℝ):∑i∈O,F i=∑i,F i-∑p,∑a,F (e (p,a)):=by
    rw [←sum_compl_add_sum (univ.image e),sum_image he.injOn,Fintype.sum_prod_type];/-> ⊢ ∑ i ∈ O, F i = ∑ i ∈ (image e univ)ᶜ, F i + ∑ x, ∑ y, F (e (x, y)) - ∑ p, ∑ a, F (e (p, a)) -/ ring
  have n2(i k):∑j,g2 f i j k j=8*g1 f i k:=(ipn 7 _ _).trans (by norm_num [g1])
  have n3(i):∑j,g2 f j i j i=8*g1 f i i:=by rw [←n2];sc;/-> x✝ : x✝¹ ∈ univ  ⊢ g2 f x✝¹ i x✝¹ i = g2 f i x✝¹ i x✝¹ -/ exact g2w h ..
  have n1:∑j,g1 f j j=9*n:=(ipn 8 _ _).trans (by norm_num [n])
  have c:=((Gr.sum univ fun a=>Gr.sum O fun j=>ipg 7 fun p=>an j (an (e (p,a)) f)).eq (N:=fun p r=>8*γ p r-∑q,Γ p q r q) (by
    --> ⊢ ∀ (i j : α), ∑ b, ∑ b_1 ∈ O, ip 7 (an b_1 (an (e (i, b)) f)) (an b_1 (an (e (j, b)) f)) = 8 * γ i j - ∑ q, Γ i q j q
    intro p r;change ∑a,∑j∈O,g2 f _ j _ j=_
    --> p r : α  ⊢ ∑ a, ∑ j ∈ O, g2 f (e (p, a)) j (e (r, a)) j = 8 * γ p r - ∑ q, Γ p q r q
    simp [so,n2,γ,Γ,G1,G2,sum_add_distrib];ring)) C hC
  --> c : 0 ≤ ∑ i, ∑ j, C i j * (fun p r => 8 * γ p r - ∑ q, Γ p q r q) i j
  have m1:0≤9*n-∑p,γ p p:=by
    have:0≤∑i∈O,g1 f i i:= sum_nonneg fun _ _=>ipp ..
    rwa [so,n1] at this
  have m2:0≤72*n-16*∑p,γ p p+∑p,∑q,Γ p q p q:=by
    have:0≤∑j∈O,∑i∈O,g2 f i j i j:= sum_nonneg fun _ _=>sum_nonneg fun _ _=>ipp ..
    conv at this=>rhs;arg 2;ext j;rw [so,n3]
    --> this : 0 ≤ ∑ j ∈ O, (8 * g1 f j j - ∑ p, ∑ a, g2 f (e (p, a)) j (e (p, a)) j)
    rw [sum_sub_distrib,sum_comm,←mul_sum] at this
    --> this : 0 ≤ 8 * ∑ i ∈ O, g1 f i i - ∑ y, ∑ x ∈ O, ∑ a, g2 f (e (y, a)) x (e (y, a)) x
    simp [so,n1,n2,γ,Γ,G1,G2,sum_add_distrib,←mul_sum] at this ⊢;linarith
  have r1:0≤∑a,∑b,_*γ a b:=(Gr.sum univ fun a=>ipg 8 fun p=>an (e (p,a)) f) _ h1
  --> r1 : 0 ≤ ∑ a, ∑ b, (A a b - (∑ k, (Q k a b k + Q a k k b - 2 * Q k a k b - 2 * Q a k b k + G k a k b + 3 / 2 * T k a k b) - ∑ k, ∑ l, g k l * (G k l a b + G a b k l) + 8 * C a b - (16 * u + v) * de a b)) * γ a b
  have r2:=use h2 (Gr.sum univ fun a=>Gr.sum univ fun b=>ipg 7 fun i:α×α=>an (e (i.2,b)) (an (e (i.1,a)) f)) Γ (fun _ _ _ _=>rfl)
  --> r2 : 0 ≤ ∑ p, ∑ q, ∑ r, ∑ s, (R p q r s + R q p s r) * Γ p q r s
  have w:∑p,∑q,∑r,∑s,R q p s r*Γ p q r s=∑p,∑q,∑r,∑s,R p q r s*Γ p q r s:=by
    rw [sum_comm];refine sum_congr rfl fun p _=>?_;rw [sw];sc;refine congrArg (HMul.hMul _) ?_;simp only [Γ,G2];rw [sum_comm];sc;/-> p : α;  x✝¹⁰ : p ∈ univ;  x✝⁹ : α;  x✝⁸ : x✝⁹ ∈ univ;  x✝⁷ : α;  x✝⁶ : x✝⁷ ∈ univ;  x✝⁵ : α;  x✝⁴ : x✝⁵ ∈ univ;  x✝³ : Bool;  x✝² : x✝³ ∈ univ;  x✝¹ : Bool;  x✝ : x✝¹ ∈ univ  ⊢ g2 f (e (x✝⁹, x✝¹)) (e (p, x✝³)) (e (x✝⁵, x✝¹)) (e (x✝⁷, x✝³)) = g2 f (e (p, x✝³)) (e (x✝⁹, x✝¹)) (e (x✝⁷, x✝³)) (e (x✝⁵, x✝¹)) -/ exact g2w h ..
  simp only [add_mul,sum_add_distrib,w] at r2
  --> r2 : 0 ≤ ∑ x, ∑ x_1, ∑ x_2, ∑ x_3, R x x_1 x_2 x_3 * Γ x x_1 x_2 x_3 + ∑ x, ∑ x_1, ∑ x_2, ∑ x_3, R x x_1 x_2 x_3 * Γ x x_1 x_2 x_3
  have hR'(p q r s):R p q r s*Γ p q r s=W p q r s*Γ p q r s-Q p q r s*Γ p q r s-G r p q s*Γ p q r s+T s p q r*Γ p q r s+1/2*(T r p q s*Γ p q r s)+de q s*(C p r*Γ p q r s)-u*(de p r*(de q s*Γ p q r s)):=by rw [hR];/-> ⊢ (W p q r s - Q p q r s - G r p q s + T s p q r + T r p q s / 2 + de q s * C p r - u * de p r * de q s) * Γ p q r s = … -/ ring
  simp only [hR'] at r2
  have a1(Z:α→α→α→α→ℝ):= rot (s:=univ) (t:=univ) (u:=univ) fun p q r=>∑s,Z r p q s*Γ p q r s
  --> a1 : ∀ (Z : α → α → α → α → ℝ), ∑ i, ∑ j, ∑ k, ∑ s, Z k i j s * Γ i j k s = ∑ k, ∑ i, ∑ j, ∑ s, Z k i j s * Γ i j k s
  have a2:∑p,∑q,∑r,∑s,T s p q r*Γ p q r s=∑s,∑p,∑q,∑r,T s p q r*Γ p q r s:=(sum_congr rfl fun _ _=>rot _).trans sum_comm
  have a3:∑p,∑q,∑r,C p r*Γ p q r q=∑p,∑r,C p r*∑q,Γ p q r q:=by rw [sw];/-> ⊢ ∑ i, ∑ k, ∑ j, C i k * Γ i j k j = ∑ p, ∑ r, C p r * ∑ q, Γ p q r q -/ simp only [mul_sum]
  have b1(Z:α→α→α→ℝ):∑a,∑b,(∑k,Z k a b)*γ a b=∑k,∑a,∑b,Z k a b*γ a b:=by simp only [sum_mul];/-> ⊢ ∑ x, ∑ x_1, ∑ i, Z i x x_1 * γ x x_1 = ∑ k, ∑ a, ∑ b, Z k a b * γ a b -/ rw [rot]
  have b2(Z:α→α→α→ℝ):∑a,∑b,(∑k,Z k a b)*γ a b=∑a,∑k,∑b,Z k a b*γ a b:=by simp only [sum_mul];/-> ⊢ ∑ x, ∑ x_1, ∑ i, Z i x x_1 * γ x x_1 = ∑ a, ∑ k, ∑ b, Z k a b * γ a b -/ rw [sw]
  have b3:∑a,∑b,(∑k,∑l,g k l*G k l a b)*γ a b=∑k,∑l,∑a,∑b,G k l a b*(g k l*γ a b):=by
    simp only [sum_mul];rw [rot];refine sum_congr rfl fun p _=>?_;rw [rot];sc;/-> p : α;  x✝⁶ : p ∈ univ;  x✝⁵ : α;  x✝⁴ : x✝⁵ ∈ univ;  x✝³ : α;  x✝² : x✝³ ∈ univ;  x✝¹ : α;  x✝ : x✝¹ ∈ univ  ⊢ g p x✝⁵ * G p x✝⁵ x✝³ x✝¹ * γ x✝³ x✝¹ = G p x✝⁵ x✝³ x✝¹ * (g p x✝⁵ * γ x✝³ x✝¹) -/ ring
  have b4:∑a,∑b,(∑k,∑l,g k l*G a b k l)*γ a b=∑a,∑b,∑k,∑l,G a b k l*(g k l*γ a b):=by
    simp only [sum_mul]
    --> ⊢ ∑ x, ∑ x_1, ∑ x_2, ∑ i, g x_2 i * G x x_1 x_2 i * γ x x_1 = ∑ a, ∑ b, ∑ k, ∑ l, G a b k l * (g k l * γ a b)
    exact sum_congr rfl fun _ _=>sum_congr rfl fun _ _=>sum_congr rfl fun _ _=>sum_congr rfl fun _ _=>by ring
  change _*n≤∑p,∑q,A p q*γ p q+∑p,∑q,∑r,∑s,W p q r s*Γ p q r s
  --> ⊢ … * n ≤ ∑ p, ∑ q, A p q * γ p q + ∑ p, ∑ q, ∑ r, ∑ s, W p q r s * Γ p q r s
  clear_value γ Γ n
  have k1(c x y:ℝ):x*(c*y)=c•(x*y):= mul_left_comm ..
  have k2(c x y:ℝ):c*x*y=c•(x*y):= mul_assoc ..
  simp only [mul_add,mul_sub,k1 n,k1 2,k1 4,k1 8,k1 (3/2),k1 (1/2),sum_add_distrib,sum_sub_distrib,←smul_sum] at gg t c
  --> gg : 0 ≤ ∑ x, ∑ x_1, ∑ x_2, ∑ x_3, G x x_1 x_2 x_3 * (de x x_2 * γ x_1 x_3) + ∑ x, ∑ x_1, ∑ x_2, ∑ x_3, G x x_1 x_2 x_3 * Γ x_1 x_2 x x_3 - ∑ x, ∑ x_1, ∑ x_2, ∑ x_3, G x x_1 x_2 x_3 * (g x x_1 * γ x_2 x_3) - ∑ x, ∑ x_1, ∑ x_2, ∑ x_3, G x x_1 x_2 x_3 * (g x_2 x_3 * γ x x_1) + n • ∑ x, ∑ x_1, ∑ x_2, ∑ x_3, G x x_1 x_2 x_3 * (g x x_1 * g x_2 x_3)
  --> t : 0 ≤ (3 / 2) • ∑ x, ∑ x_1, ∑ x_2, ∑ x_3, T x x_1 x_2 x_3 * (de x x_2 * γ x_1 x_3) - ∑ x, ∑ x_1, ∑ x_2, ∑ x_3, T x x_1 x_2 x_3 * Γ x_1 x_2 x_3 x - (1 / 2) • ∑ x, ∑ x_1, ∑ x_2, ∑ x_3, T x x_1 x_2 x_3 * Γ x_1 x_2 x x_3
  --> c : 0 ≤ 8 • ∑ x, ∑ x_1, C x x_1 * γ x x_1 - ∑ x, ∑ x_1, C x x_1 * ∑ q, Γ x q x_1 q
  simp only [mul_add,mul_sub (Q _ _ _ _),k1 n (Q _ _ _ _),k1 2 (Q _ _ _ _),k1 4 (Q _ _ _ _),sum_add_distrib,sum_sub_distrib,←smul_sum] at q
  generalize hw:16*u+v=z at r1
  --> z : ℝ;  hw : 16 * u + v = z;  r1 : 0 ≤ ∑ a, ∑ b, (A a b - (… - z * de a b)) * γ a b
  simp only [mul_add,add_mul,sub_mul,sum_add_distrib,sum_sub_distrib,←mul_sum,k2 2,k2 (3/2),k2 8,k2 z,←smul_sum] at r1
  simp only [sum_add_distrib,sum_sub_distrib,←mul_sum] at r2 ⊢
  --> ⊢ -(4 * ∑ i, ∑ i_1, Q i i_1 i i_1 - 2 * ∑ i, ∑ i_1, Q i i_1 i_1 i + … + 72 * u + 9 * v) * n ≤ …
  simp only [de,ite_mul,mul_ite,one_mul,mul_one,zero_mul,mul_zero,sum_ite_irrel,sum_const_zero,sum_ite_eq,mem_univ,if_true,smul_eq_mul] at q gg t c r1 r2
  --> c : 0 ≤ 8 * ∑ x, ∑ x_1, C x x_1 * γ x x_1 - ∑ x, ∑ x_1, C x x_1 * ∑ q, Γ x q x_1 q
  --> q : 0 ≤ ∑ x, ∑ x_1, ∑ x_2, ∑ x_3, Q x x_1 x_2 x_3 * Γ x x_1 x_2 x_3 - 2 * ∑ x, ∑ x_1, ∑ x_2, Q x x_1 x x_2 * γ x_1 x_2 - 2 * ∑ x, ∑ x_1, ∑ x_2, Q x x_1 x_2 x_1 * γ x x_2 + ∑ x, ∑ x_1, ∑ x_2, Q x x_1 x_2 x * γ x_1 x_2 + ∑ x, ∑ x_1, ∑ x_2, Q x x_1 x_1 x_2 * γ x x_2 + n * (4 * ∑ x, ∑ x_1, Q x x_1 x x_1 - 2 * ∑ x, ∑ x_1, Q x x_1 x_1 x)
  --> gg : 0 ≤ ∑ x, ∑ x_1, ∑ x_2, G x x_1 x x_2 * γ x_1 x_2 + … - … - … + n * …
  --> t : 0 ≤ 3 / 2 * ∑ x, ∑ x_1, ∑ x_2, T x x_1 x x_2 * γ x_1 x_2 - … - 1 / 2 * …
  subst hw
  linarith [mul_nonneg hv m1,mul_nonneg hu m2,a1 G,a1 T,b1 fun k a b=>Q k a b k,b1 fun k a b=>Q k a k b,b1 fun k a b=>G k a k b,b1 fun k a b=>T k a k b,b2 fun k a b=>Q a k k b,b2 fun k a b=>Q a k b k]
def tl:(n:ℕ)→((Fin n→ι)→ℝ)→List ι→ℝ
 | 0,F,[]=>F ![] | 0,_,_::_=>0| _+1,_,[]=>0 | n+1,F,i::l=>tl n (fun k=>F (Fin.cons i k)) l
lemma atl (n F)(i:ι):an i (tl (n+1) F)=tl n fun k=>F (Fin.cons i k):= rfl
lemma scons {n}(F:(Fin (n+1)→ι)→ℝ):∑k,F k=∑i,∑k,F (Fin.cons i k):=by
  rw [←(Fin.consEquiv fun _=>ι).sum_comp,Fintype.sum_prod_type];rfl
lemma itl (n)(F G:(Fin n→ι)→ℝ):ip n (tl n F) (tl n G)=(∑k,F k*G k)/n.factorial:=by
  induction n with
  |zero=>simp [ip,tl,Subsingleton.elim ![] (default:Fin 0→ι)];try rfl
  |succ n h=>simp only [ip,atl,h,←sum_div];rw [scons,div_div];/-> h : ∀ (F G : (Fin n → ι) → ℝ), ip n (tl n F) (tl n G) = (∑ k, F k * G k) / ↑n.factorial;  F G : (Fin (n + 1) → ι) → ℝ  ⊢ (∑ i, ∑ k, F (Fin.cons i k) * G (Fin.cons i k)) / (↑n.factorial * (↑n + 1)) = (∑ i, ∑ k, F (Fin.cons i k) * G (Fin.cons i k)) / ↑(n + 1).factorial -/ simp [Nat.factorial_succ,mul_comm]
lemma tln (n)(F:(Fin n→ι)→ℝ)(l):tl n (fun k=> -F k) l= -tl n F l:=by
  induction n generalizing l <;> cases l <;> simp [tl, *]
lemma altl (n)(F:(Fin n→ι)→ℝ)(h:∀i j,i≠j→∀k,F (k∘Equiv.swap i j)= -F k):Al (tl n F):=by
  intro u i j l
  --> u : List ι;  i j : ι;  l : List ι  ⊢ tl n F (u ++ i :: j :: l) = -tl n F (u ++ j :: i :: l)
  induction u generalizing n with
  |nil=>
    --> ⊢ tl n F ([] ++ i :: j :: l) = -tl n F ([] ++ j :: i :: l)
    rcases n with _| _|n
    --> F : (Fin 0 → ι) → ℝ;  h : ∀ (i j : Fin 0), i ≠ j → ∀ (k : Fin 0 → ι), F (k ∘ ⇑(Equiv.swap i j)) = -F k
    --> ⊢ tl 0 F ([] ++ i :: j :: l) = -tl 0 F ([] ++ j :: i :: l)
    · simp [tl]
    --> F : (Fin (0 + 1) → ι) → ℝ
    --> h : ∀ (i j : Fin (0 + 1)), i ≠ j → ∀ (k : Fin (0 + 1) → ι), F (k ∘ ⇑(Equiv.swap i j)) = -F k
    --> ⊢ tl (0 + 1) F ([] ++ i :: j :: l) = -tl (0 + 1) F ([] ++ j :: i :: l)
    · simp [tl]
    --> F : (Fin (n + 1 + 1) → ι) → ℝ
    --> h : ∀ (i j : Fin (n + 1 + 1)), i ≠ j → ∀ (k : Fin (n + 1 + 1) → ι), F (k ∘ ⇑(Equiv.swap i j)) = -F k
    --> ⊢ tl (n + 1 + 1) F ([] ++ i :: j :: l) = -tl (n + 1 + 1) F ([] ++ j :: i :: l)
    simp only [List.nil_append,tl];rw [←tln];congr 1;ext k;rw [←h 0 1 (by simp)];congr 1;ext a
    --> k : Fin n → ι;  a : Fin (n + 1 + 1)
    --> ⊢ Fin.cons i (Fin.cons j k) a = (Fin.cons j (Fin.cons i k) ∘ ⇑(Equiv.swap 0 1)) a
    refine Fin.cases (by simp) (Fin.cases (by simp) fun a=>?_) a
    --> a : Fin n
    --> ⊢ Fin.cons i (Fin.cons j k) a.succ.succ = (Fin.cons j (Fin.cons i k) ∘ ⇑(Equiv.swap 0 1)) a.succ.succ
    simp [Equiv.swap_apply_of_ne_of_ne (Fin.succ_ne_zero _) (Fin.succ_succ_ne_one a)]
  |cons a u H=>
    --> a : ι
    --> H : ∀ (n : ℕ) (F : (Fin n → ι) → ℝ), (∀ (i j : Fin n), i ≠ j → ∀ (k : Fin n → ι), F (k ∘ ⇑(Equiv.swap i j)) = -F k) → tl n F (u ++ i :: j :: l) = -tl n F (u ++ j :: i :: l)
    --> ⊢ tl n F (a :: u ++ i :: j :: l) = -tl n F (a :: u ++ j :: i :: l)
    rcases n with _|n
    --> F : (Fin 0 → ι) → ℝ;  h : ∀ (i j : Fin 0), i ≠ j → ∀ (k : Fin 0 → ι), F (k ∘ ⇑(Equiv.swap i j)) = -F k
    --> ⊢ tl 0 F (a :: u ++ i :: j :: l) = -tl 0 F (a :: u ++ j :: i :: l)
    · simp [tl]
    --> F : (Fin (n + 1) → ι) → ℝ
    --> h : ∀ (i j : Fin (n + 1)), i ≠ j → ∀ (k : Fin (n + 1) → ι), F (k ∘ ⇑(Equiv.swap i j)) = -F k
    --> ⊢ tl (n + 1) F (a :: u ++ i :: j :: l) = -tl (n + 1) F (a :: u ++ j :: i :: l)
    refine H n _ fun i j e k=>?_
    --> H : ∀ (n : ℕ) (F : (Fin n → ι) → ℝ), … → tl n F (u ++ i✝ :: j✝ :: l) = -tl n F (u ++ j✝ :: i✝ :: l)
    --> i j : Fin n;  e : i ≠ j;  k : Fin n → ι  ⊢ F (Fin.cons a (k ∘ ⇑(Equiv.swap i j))) = -F (Fin.cons a k)
    rw [←h i.succ j.succ (by simpa)];congr 1;ext b
    --> b : Fin (n + 1)
    --> ⊢ Fin.cons a (k ∘ ⇑(Equiv.swap i j)) b = (Fin.cons a k ∘ ⇑(Equiv.swap i.succ j.succ)) b
    refine Fin.cases ?_ (fun b=>?_) b
    --> ⊢ Fin.cons a (k ∘ ⇑(Equiv.swap i j)) 0 = (Fin.cons a k ∘ ⇑(Equiv.swap i.succ j.succ)) 0
    · simp [Equiv.swap_apply_of_ne_of_ne (Fin.succ_ne_zero i).symm (Fin.succ_ne_zero j).symm]
    --> b : Fin n
    --> ⊢ Fin.cons a (k ∘ ⇑(Equiv.swap i j)) b.succ = (Fin.cons a k ∘ ⇑(Equiv.swap i.succ j.succ)) b.succ
    · simp [(Fin.succ_injective n).swap_apply]
open Equiv in
lemma anti {K:Type}{n}(z:Fin n→Bool)(T:(Fin n→K)→ℝ)(h:∀i j,i≠j→z i=z j→∀k,T (k∘swap i j)= -T k)(F:Perm (Fin n)→ℝ)
 (H:∀(Φ:(Fin n→K)→(Fin n→Bool)→ℝ)(c:_→ℝ)(σ:_→Perm (Fin n)),(∀i j,i≠j→∀k s,Φ (k∘swap i j) (s∘swap i j)= -Φ k s)→(∀s k,Φ k s=c s*T (k∘σ s))→0≤∑s,c s^2*F (σ s)):0≤∑σ,F σ:=by
  let S(σ:Perm (Fin n)):ℝ:=(Perm.sign σ:ℤ)
  have Sm(a b):S (a*b)=S a*S b:=by simp [S]
  have S2(a):S a^2=1:=by rcases Int.units_eq_one_or (Perm.sign a) with h|h <;> simp [S,h]
  have st(τ:Perm (Fin n)):z∘τ=z→∀k,T (k∘τ)=S τ*T k:=by
    induction' m:τ.support.card using Nat.strong_induction_on with m' I generalizing τ
    --> m' : ℕ
    --> I : ∀ m < m', ∀ (τ : Perm (Fin n)), #τ.support = m → z ∘ ⇑τ = z → ∀ (k : Fin n → K), T (k ∘ ⇑τ) = S τ * T k
    --> m : #τ.support = m'
    intro e k
    --> e : z ∘ ⇑τ = z;  k : Fin n → K
    by_cases o:τ=1
    --> o : τ = 1
    · simp [o,S]
    --> o : ¬τ = 1
    obtain ⟨i,hi⟩:∃i,τ i≠i:=by by_contra! a;/-> a : ∀ (i : Fin n), τ i = i  ⊢ False -/ exact o (Equiv.ext a)
    have zi:z (τ i)=z i:=congrFun e i
    have:=I _ (m▸Perm.card_support_swap_mul hi) _ rfl (by
      --> ⊢ z ∘ ⇑(swap i (τ i) * τ) = z
      ext j;have:z (τ j)=z j:=congrFun e j
      --> j : Fin n  ⊢ (z ∘ ⇑(swap i (τ i) * τ)) j = z j
      simp only [Function.comp,Perm.mul_apply,swap_apply_def];split_ifs <;> grind) (k∘swap i (τ i))
    --> this : T ((k ∘ ⇑(swap i (τ i))) ∘ ⇑(swap i (τ i) * τ)) = S (swap i (τ i) * τ) * T (k ∘ ⇑(swap i (τ i)))
    rw [h _ _ hi.symm zi.symm,Sm] at this
    --> this : T ((k ∘ ⇑(swap i (τ i))) ∘ ⇑(swap i (τ i) * τ)) = S (swap i (τ i)) * S τ * -T k
    simpa [Function.comp_def,S,hi.symm] using this
  let Φ(k:Fin n→K)(s:Fin n→Bool):=∑σ:Perm (Fin n),if s∘σ=z then S σ*T (k∘σ) else 0
  have P(ρ:Perm (Fin n))(k s):Φ k s=S ρ*Φ (k∘ρ) (s∘ρ):=by
    simp only [Φ];rw [←Equiv.sum_comp (Equiv.mulLeft ρ),mul_sum];sc;/-> x✝ : x✝¹ ∈ univ  ⊢ (if s ∘ ⇑((Equiv.mulLeft ρ) x✝¹) = z then S ((Equiv.mulLeft ρ) x✝¹) * T (k ∘ ⇑((Equiv.mulLeft ρ) x✝¹)) else 0) = S ρ * if (s ∘ ⇑ρ) ∘ ⇑x✝¹ = z then S x✝¹ * T ((k ∘ ⇑ρ) ∘ ⇑x✝¹) else 0 -/ simp [Sm,Function.comp_assoc,mul_assoc]
  let m:ℝ:=∑σ:Perm (Fin n),if z∘σ=z then 1 else 0
  have mp:0< m:= sum_pos' (fun _ _=>by positivity) ⟨1,by simp⟩
  have Z(k):Φ k z= m*T k:=by
    simp only [Φ,m,sum_mul];sc;split_ifs with e
    --> x✝¹ : Perm (Fin n);  x✝ : x✝¹ ∈ univ;  e : z ∘ ⇑x✝¹ = z  ⊢ S x✝¹ * T (k ∘ ⇑x✝¹) = 1 * T k
    · rw [st _ e,←mul_assoc,←sq,S2]
    --> x✝¹ : Perm (Fin n);  x✝ : x✝¹ ∈ univ;  e : ¬z ∘ ⇑x✝¹ = z  ⊢ 0 = 0 * T k
    · simp
  have this (s):∃(c:ℝ)(σ:Perm (Fin n)),(∀k,Φ k s=c*T (k∘σ))∧(s=z→0<c^2):=by
    by_cases e:∃σ:Perm (Fin n),s∘σ=z
    --> e : ∃ σ, s ∘ ⇑σ = z
    · obtain ⟨σ,e⟩:=e
      --> σ : Perm (Fin n);  e : s ∘ ⇑σ = z
      exact ⟨S σ*m,σ,fun k=>by rw [P σ,e,Z,mul_assoc],fun _=>by rw [mul_pow,S2];/-> x✝ : s = z  ⊢ 0 < 1 * m ^ 2 -/ positivity⟩
    --> e : ¬∃ σ, s ∘ ⇑σ = z
    · exact ⟨0,1,fun k=>by simp [Φ,not_exists.1 e],fun a=>(e ⟨1,a⟩).elim⟩
  choose c σ a b using this
  --> c : (Fin n → Bool) → ℝ;  σ : (Fin n → Bool) → Perm (Fin n)
  --> a : ∀ (s : Fin n → Bool) (k : Fin n → K), Φ k s = c s * T (k ∘ ⇑(σ s))
  --> b : ∀ (s : Fin n → Bool), s = z → 0 < c s ^ 2
  have this (ρ:Perm (Fin n)):0≤∑s,c s^2*F (ρ*σ s):=by
    have:=H Φ (fun s=>S ρ*c (s∘ρ)) (fun s=>ρ*σ (s∘ρ)) (fun i j e k s=>by rw [P (swap i j) k s];simp [S,e]) (fun s k=>by rw [P ρ,a,mul_assoc];/-> s : Fin n → Bool;  k : Fin n → K  ⊢ S ρ * (c (s ∘ ⇑ρ) * T ((k ∘ ⇑ρ) ∘ ⇑(σ (s ∘ ⇑ρ)))) = S ρ * (c (s ∘ ⇑ρ) * T (k ∘ ⇑(ρ * σ (s ∘ ⇑ρ)))) -/ rfl)
    --> this : 0 ≤ ∑ s, (S ρ * c (s ∘ ⇑ρ)) ^ 2 * F (ρ * σ (s ∘ ⇑ρ))
    simp only [mul_pow,S2,one_mul] at this
    --> this : 0 ≤ ∑ x, c (x ∘ ⇑ρ) ^ 2 * F (ρ * σ (x ∘ ⇑ρ))
    exact this.trans_eq (Equiv.sum_comp (ρ.symm.arrowCongr (.refl Bool)) fun s=>c s^2*F (ρ*σ s))
  have:= sum_nonneg (s:=univ) fun ρ _=>this ρ
  --> this : 0 ≤ ∑ i, ∑ s, c s ^ 2 * F (i * σ s)
  have e(τ):∑ρ,F (ρ*τ)=∑ρ,F ρ:=Equiv.sum_comp (Equiv.mulRight τ) F
  rw [sum_comm] at this;simp only [←mul_sum,e,←sum_mul] at this
  --> this : 0 ≤ (∑ i, c i ^ 2) * ∑ ρ, F ρ
  exact nonneg_of_mul_nonneg_right this (sum_pos' (fun _ _=>sq_nonneg _) ⟨z,by simp,b z rfl⟩)
lemma spl {n}(F:(Fin n→ι×Bool)→ℝ):∑k,F k=∑s:Fin n→Bool,∑k:Fin n→ι,F fun i=>(k i,s i):=by
  rw [←(Equiv.arrowProdEquivProdArrow _ _ _).symm.sum_comp,Fintype.sum_prod_type_right];/-> ⊢ ∑ y, ∑ x, F ((Equiv.arrowProdEquivProdArrow (Fin n) (fun i => ι) fun i => Bool).symm (x, y)) = ∑ s, ∑ k, F fun i => (k i, s i) -/ rfl
def FF (A:α→α→ℝ)(W:α→α→α→α→ℝ)(E:ℝ)(e:α→ι)(T:(Fin 9→ι)→ℝ):=9*∑p,∑q,A p q*∑k,T (Fin.cons (e p) k)*T (Fin.cons (e q) k)+72*∑p,∑q,∑r,∑s,W p q r s*∑k,T (Fin.cons (e p) (Fin.cons (e q) k))*T (Fin.cons (e r) (Fin.cons (e s) k))-E*∑k,T k*T k
lemma fin {A W E}(d:Du (α:=α) A W E)(e:α→ι)(he:e.Injective)(z:Fin 9→Bool)(T:(Fin 9→ι)→ℝ)(h:∀i j,i≠j→z i=z j→∀k,T (k∘Equiv.swap i j)= -T k):0≤∑σ:Equiv.Perm (Fin 9),FF A W E e fun k=>T (k∘σ):=by
  apply anti z T h;intro Φ c σ a b
  --> Φ : (Fin 9 → ι) → (Fin 9 → Bool) → ℝ;  c : (Fin 9 → Bool) → ℝ
  --> σ : (Fin 9 → Bool) → Equiv.Perm (Fin 9)
  --> a : ∀ (i j : Fin 9), i ≠ j → ∀ (k : Fin 9 → ι) (s : Fin 9 → Bool), Φ (k ∘ ⇑(Equiv.swap i j)) (s ∘ ⇑(Equiv.swap i j)) = -Φ k s
  --> b : ∀ (s : Fin 9 → Bool) (k : Fin 9 → ι), Φ k s = c s * T (k ∘ ⇑(σ s))
  --> ⊢ 0 ≤ ∑ s, c s ^ 2 * FF A W E e fun k => T (k ∘ ⇑(σ s))
  have:=d (ι×Bool) (tl 9 fun k=>Φ (Prod.fst∘k) (Prod.snd∘k)) (Prod.map e id) (altl _ _ fun i j e k=>a i j e (Prod.fst∘k) (Prod.snd∘k)) (he.prodMap Function.injective_id)
  --> this : E * ip 9 (tl 9 fun k => Φ (Prod.fst ∘ k) (Prod.snd ∘ k)) (tl 9 fun k => Φ (Prod.fst ∘ k) (Prod.snd ∘ k)) ≤ ∑ p, ∑ q, A p q * G1 (tl 9 fun k => Φ (Prod.fst ∘ k) (Prod.snd ∘ k)) (Prod.map e id) p q + ∑ p, ∑ q, ∑ r, ∑ s, W p q r s * G2 (tl 9 fun k => Φ (Prod.fst ∘ k) (Prod.snd ∘ k)) (Prod.map e id) p q r s
  have x(s):c s^2*FF A W E e (fun k=>T (k∘σ s))=FF A W E e fun k=>Φ k s:=by
    have this (x y:ℝ):c s*x*(c s*y)=c s^2•(x*y):=by simp;/-> ⊢ c s * x * (c s * y) = c s ^ 2 * (x * y) -/ ring
    simp only [FF,b,this,←smul_sum,mul_smul_comm];simp only [smul_eq_mul];ring
  simp only [x]
  --> ⊢ 0 ≤ ∑ x, FF A W E e fun k => Φ k x
  simp only [G1,G2,g1,g2,atl,itl,Fin.comp_cons,Prod.map_apply,id,←sum_div,←mul_div_assoc,spl] at this
  have y1(X:α→α→(Fin 9→Bool)→ℝ):∑s,∑p,∑q,A p q*X p q s=∑p,∑q,A p q*∑a,∑s,X p q (Fin.cons a s):=by
    rw [←rot];/-> ⊢ ∑ i, ∑ j, ∑ k, A i j * X i j k = ∑ p, ∑ q, A p q * ∑ a, ∑ s, X p q (Fin.cons a s) -/ simp only [←mul_sum,scons (n:=8)]
  have y2(X:α→α→α→α→(Fin 9→Bool)→ℝ):∑z,∑p,∑q,∑r,∑s,W p q r s*X p q r s z=∑p,∑q,∑r,∑s,W p q r s*∑a,∑b,∑z,X p q r s (Fin.cons a (Fin.cons b z)):=by
    rw [←rot];refine sum_congr rfl fun _ _=>sum_congr rfl fun _ _=>?_
    --> x✝³ : α;  x✝² : x✝³ ∈ univ;  x✝¹ : α;  x✝ : x✝¹ ∈ univ
    --> ⊢ ∑ k, ∑ r, ∑ s, W x✝³ x✝¹ r s * X x✝³ x✝¹ r s k = ∑ r, ∑ s, W x✝³ x✝¹ r s * ∑ a, ∑ b, ∑ z, X x✝³ x✝¹ r s (Fin.cons a (Fin.cons b z))
    rw [←rot];/-> ⊢ ∑ i, ∑ j, ∑ k, W x✝³ x✝¹ i j * X x✝³ x✝¹ i j k = … -/ simp only [←mul_sum,scons (n:=8),scons (n:=7)]
  simp only [FF,sum_add_distrib,sum_sub_distrib,←mul_sum];rw [y1,y2]
  --> ⊢ 0 ≤ 9 * ∑ p, ∑ q, A p q * ∑ a, ∑ s, ∑ x, Φ (Fin.cons (e p) x) (Fin.cons a s) * Φ (Fin.cons (e q) x) (Fin.cons a s) + 72 * ∑ p, ∑ q, ∑ r, ∑ s, W p q r s * ∑ a, ∑ b, ∑ z, ∑ x, Φ (Fin.cons (e p) (Fin.cons (e q) x)) (Fin.cons a (Fin.cons b z)) * Φ (Fin.cons (e r) (Fin.cons (e s) x)) (Fin.cons a (Fin.cons b z)) - E * ∑ i, ∑ x, Φ x i * Φ x i
  simp only [Function.comp_def,show Nat.factorial 9=362880 from rfl,show Nat.factorial 8=40320 from rfl,show Nat.factorial 7=5040 from rfl,Nat.cast_ofNat] at this
  linarith
end Fk
end P
end

noncomputable section
open MeasureTheory Real Finset Filter Topology
namespace P
set_option maxHeartbeats 250000
set_option maxRecDepth 10000
structure Cc {X:Type}[TopologicalSpace X](f:X→ℝ):Prop where
 c:Continuous f
 k:HasCompactSupport f
lemma Te.cc {X:Type}[NormedAddCommGroup X][NormedSpace ℝ X]{f:X→ℝ}(h:Te f):Cc f:=⟨h.s.continuous,h.k⟩
lemma Cc.bc {X:Type}[TopologicalSpace X]{f:X→ℝ}(h:Cc f):Bc f:=⟨h.c,h.k.exists_bound_of_continuous h.c⟩
lemma Cc.m {X:Type}[TopologicalSpace X]{f g:X→ℝ}(h:Cc f)(k:Continuous g):Cc fun x=>g x*f x:=⟨k.mul h.c,h.k.mul_left⟩
lemma Cc.i {n}{f:Cf n→ℝ}(h:Cc f):Integrable f:=h.c.integrable_of_hasCompactSupport h.k
def cs {n}(x:Space)(y:Cf n):Cf (n+1):=Fin.cons x y
@[fun_prop] lemma csc {n}:Continuous fun p:Space×Cf n=>cs p.1 p.2:=continuous_fst.finCons (A:=fun _=>Space) continuous_snd
lemma HI.cs {n}{f:Cf (n+1)→ℝ}{v}(h:HI f v):HI (fun p:Space×Cf n=>f (cs p.1 p.2)) v:=by
  refine (h.mp _ (volume_preserving_piFinSuccAbove (fun _=>Space) 0).symm).eq (fun p=>?_) rfl
  --> p : Space × (Fin n → Space)
  --> ⊢ f ((MeasurableEquiv.piFinSuccAbove (fun x => Space) 0).symm p) = f (P.cs p.1 p.2)
  simp [P.cs,Fin.consEquiv]
lemma HI.sl {n}{f:Cf (n+1)→ℝ}{v}(h:HI f v):HI (fun y=>∫x,f (P.cs x y)) v:=⟨h.cs.1.integral_prod_right,(integral_prod_symm _ h.cs.1).symm.trans h.cs.2⟩
lemma Cc.sl {n}{f:Cf (n+1)→ℝ}(h:Cc f)(y):Cc fun x=>f (cs x y):=⟨h.c.comp (by fun_prop),.intro (h.k.image (continuous_apply 0)) fun x e=>by_contra fun k=>e ⟨_,subset_tsupport _ k,rfl⟩⟩
def ann {n}(u:Space→ℝ)(f:Cf (n+1)→ℝ)(y:Cf n):=∫x,u x*f (cs x y)
lemma Cc.an {n}{f:Cf (n+1)→ℝ}(h:Cc f){u:Space→ℝ}(U:MemLp u 2):Cc (ann u f):=by
  constructor
  --> ⊢ Continuous (ann u f)
  · rw [←continuousOn_univ]
    --> ⊢ ContinuousOn (ann u f) Set.univ
    exact continuousOn_integral_bilinear_of_locally_integrable_of_compact_support (ContinuousLinearMap.mul ℝ ℝ) (f:=fun y x=>f (cs x y)) (h.k.image (continuous_apply 0)) (h.c.comp (csc.comp continuous_swap)).continuousOn (fun y x _ e=>by_contra fun k=>e ⟨_,subset_tsupport _ k,rfl⟩) (U.locallyIntegrable (by simp) |>.integrableOn_isCompact (h.k.image (continuous_apply 0)))
  --> ⊢ HasCompactSupport (ann u f)
  · refine .intro (h.k.image (f:=fun (x:Cf (n+1)) (i:Fin n)=>x i.succ) (by fun_prop)) fun y e=>?_
    --> y : Cf n;  e : y ∉ (fun x i => x i.succ) '' tsupport f  ⊢ ann u f y = 0
    have this (x):f (cs x y)=0:=by_contra fun k=>e ⟨_,subset_tsupport _ k,rfl⟩
    simp [ann,this]
section
variable {K:Type}[Countable K]{u:K→Space→ℝ}
structure Fr (u:K→Space→ℝ):Prop where
 m:∀k,MemLp (u k) 2
 s:∀f,Cc f→HasSum (fun k=>(∫x,u k x*f x)*(∫x,u k x*f x)) (∫x,f x*f x)
def cf {n}(u:K→Space→ℝ)(f:Cf n→ℝ)(k:Fin n→K):=∫x:Cf n,(∏i,u (k i) (x i))*f x
lemma Fr.i (U:Fr u){n}{f:Cf n→ℝ}(h:Cc f)(k:Fin n→K):HI (fun x:Cf n=>(∏i,u (k i) (x i))*f x) (cf u f k):=by
  have:MemLp (fun x:Cf n=>∏i,u (k i) (x i)) 2:=by
    refine (memLp_two_iff_integrable_sq (Finset.aestronglyMeasurable_fun_prod _ fun i _=>(U.m (k i)).1.comp_quasiMeasurePreserving (Measure.quasiMeasurePreserving_eval (fun _=>volume) i))).2 ?_
    --> ⊢ Integrable (fun x => (∏ i, (u (k i) ∘ Function.eval i) x) ^ 2) (Measure.pi fun x => volume)
    simp only [←Finset.prod_pow];/-> ⊢ Integrable (fun x => ∏ x_1, (u (k x_1) ∘ Function.eval x_1) x ^ 2) (Measure.pi fun x => volume) -/ exact (HI.pi fun i=>hi (U.m (k i)).integrable_sq).1
  exact hi (this.integrable_mul (q:=2) (h.c.memLp_of_hasCompactSupport h.k))
lemma Fr.c (U:Fr u){n}{f:Cf (n+1)→ℝ}(h:Cc f)(a k):cf u f (Fin.cons a k)=cf u (ann (u a) f) k:=by
  rw [←(U.i h _).sl.2];simp only [cf,ann,←integral_const_mul];congr! 4;simp [Fin.prod_univ_succ,cs];/-> x✝¹ : Cf n;  x✝ : Space  ⊢ (u a x✝ * ∏ x, u (k x) (x✝¹ x)) * f (Fin.cons x✝ x✝¹) = (∏ x, u (k x) (x✝¹ x)) * (u a x✝ * f (Fin.cons x✝ x✝¹)) -/ ring
lemma Fr.o (U:Fr u){n}{f:Cf (n+1)→ℝ}(h:Cc f):HasSum (fun a=>∫y,ann (u a) f y*ann (u a) f y) (∫x,f x*f x):=by
  have I:=(hi (h.m h.c).i).sl
  --> I : HI (fun y => ∫ (x : Space), f (cs x y) * f (cs x y)) (∫ (x : Cf (n + 1)), f x * f x)
  have S(y):HasSum (fun a=>ann (u a) f y*ann (u a) f y) _:=U.s _ (h.sl y)
  --> S : ∀ (y : Cf n), HasSum (fun a => ann (u a) f y * ann (u a) f y) (∫ (x : Space), f (cs x y) * f (cs x y))
  rw [←I.2]
  --> ⊢ HasSum … (∫ (x : Cf n), (fun y => ∫ (x : Space), f (cs x y) * f (cs x y)) x)
  exact hasSum_integral_of_dominated_convergence (fun a y=>ann (u a) f y*ann (u a) f y) (fun a=>((h.an (U.m a)).m (h.an (U.m a)).c).i.1) (fun a=>.of_forall fun y=>by simp) (.of_forall fun y=>(S y).summable) (by simpa only [(S _).tsum_eq] using I.1) (.of_forall S)
lemma Fr.p (U:Fr u){n}{f:Cf n→ℝ}(h:Cc f):HasSum (fun k=>cf u f k*cf u f k) (∫x,f x*f x):=by
  induction n with
  |zero=>
    --> f : Cf 0 → ℝ  ⊢ HasSum (fun k => cf u f k * cf u f k) (∫ (x : Cf 0), f x * f x)
    convert hasSum_unique (fun k=>cf u f k*cf u f k) using 1
    --> ⊢ ∫ (x : Cf 0), f x * f x = cf u f default * cf u f default
    simp [cf,Measure.volume_pi_eq_dirac (![]:Cf 0)]
  |succ n I=>
    --> I : ∀ {f : Cf n → ℝ}, Cc f → HasSum (fun k => cf u f k * cf u f k) (∫ (x : Cf n), f x * f x)
    --> f : Cf (n + 1) → ℝ  ⊢ HasSum (fun k => cf u f k * cf u f k) (∫ (x : Cf (n + 1)), f x * f x)
    rw [←(Fin.consEquiv fun _=>K).hasSum_iff]
    --> ⊢ HasSum ((fun k => cf u f k * cf u f k) ∘ ⇑(Fin.consEquiv fun x => K)) (∫ (x : Cf (n + 1)), f x * f x)
    change HasSum (fun p:K×(Fin n→K)=>cf u f (Fin.cons p.1 p.2)*cf u f (Fin.cons p.1 p.2)) _
    --> ⊢ HasSum (fun p => cf u f (Fin.cons p.1 p.2) * cf u f (Fin.cons p.1 p.2)) (∫ (x : Cf (n + 1)), f x * f x)
    simp only [U.c h]
    --> ⊢ HasSum (fun p => cf u (ann (u p.1) f) p.2 * cf u (ann (u p.1) f) p.2) (∫ (x : Cf (n + 1)), f x * f x)
    have J(a):=I (h.an (U.m a))
    --> J : ∀ (a : K), HasSum (fun k => cf u (ann (u a) f) k * cf u (ann (u a) f) k) (∫ (x : Cf n), ann (u a) f x * ann (u a) f x)
    have S:Summable fun p:K×(Fin n→K)=>cf u (ann (u p.1) f) p.2*cf u (ann (u p.1) f) p.2:=(summable_prod_of_nonneg fun _=>mul_self_nonneg _).2 ⟨fun a=>(J a).summable,by simpa only [(J _).tsum_eq] using (U.o h).summable⟩
    rw [(U.o h).unique (S.hasSum.prod_fiberwise J)];/-> ⊢ HasSum … (∑' (b : K × (Fin n → K)), cf u (ann (u b.1) f) b.2 * cf u (ann (u b.1) f) b.2) -/ exact S.hasSum
lemma Fr.t [DecidableEq K](U:Fr u){n}{f g:Cf n→ℝ}(h:Cc f)(k:Cc g):Tendsto (fun s:Finset K=>∑k:Fin n→s,cf u f (Subtype.val∘k)*cf u g (Subtype.val∘k)) atTop (𝓝 (∫x,f x*g x)):=by
  have S:HasSum (fun k=>cf u f k*cf u g k) (∫x,f x*g x):=by
    have a(j):cf u (fun x=>f x+g x) j=cf u f j+cf u g j:=(((U.i h j).add (U.i k j)).eq (fun x=>by ring) rfl).2
    have b:HI (fun x=>(f x+g x)*(f x+g x)) _:=(((hi (h.m h.c).i).add (hi (k.m k.c).i)).add ((hi (k.m h.c).i).cm 2)).eq (fun x=>by ring) rfl
    --> b : HI (fun x => (f x + g x) * (f x + g x)) (((∫ (x : Cf n), f x * f x) + ∫ (x : Cf n), g x * g x) + 2 * ∫ (x : Cf n), f x * g x)
    convert (((U.p (f:=fun x=>f x+g x) ⟨h.c.add k.c,h.k.add k.k⟩).sub (U.p h)).sub (U.p k)).div_const 2 using 1
    --> ⊢ instAddCommMonoid = Field.toSemifield.toDivisionSemiring.toAddCommMonoid
    all_goals first|(ext j;rw [a];ring)|(rw [b.2];ring)|rfl
  have T:Tendsto (fun s:Finset K=>univ.image fun k:Fin n→s=>Subtype.val∘k) atTop atTop:=by
    refine tendsto_atTop_atTop.2 fun b=>⟨b.biUnion fun k=>univ.image k,fun s e k m=>mem_image.2 ⟨fun i=>⟨k i,e (mem_biUnion.2 ⟨k,m,by simp⟩)⟩,mem_univ _,rfl⟩⟩
  exact (Tendsto.comp S T).congr fun s=>sum_image Subtype.val_injective.comp_left.injOn
end
variable {α:Type}[Fintype α][DecidableEq α]
open scoped MatrixOrder in
lemma fac {M:α→α→ℝ}(h:Ps M)(s:∀i j,M i j=M j i):∃B:α→α→ℝ,∀i j,M i j=∑k,B k i*B k j:=by
  have:(Matrix.of M).PosSemidef:=.of_dotProduct_mulVec_nonneg (by ext i j;simp [s i j]) fun x=>(h x).trans_eq (by simp [dotProduct,Matrix.mulVec,mul_sum];sc;/-> x : α → ℝ;  x✝³ : α;  x✝² : x✝³ ∈ univ;  x✝¹ : α;  x✝ : x✝¹ ∈ univ  ⊢ M x✝³ x✝¹ * (x x✝³ * x x✝¹) = x x✝³ * (M x✝³ x✝¹ * x x✝¹) -/ ring)
  obtain ⟨B,e⟩:=CStarAlgebra.nonneg_iff_eq_star_mul_self.1 this.nonneg
  --> B : Matrix α α ℝ;  e : Matrix.of M = star B * B
  exact ⟨B,fun i j=>congrFun₂ e i j⟩
lemma frame0 {H:Type}[NormedAddCommGroup H][InnerProductSpace ℝ H][CompleteSpace H][SecondCountableTopology H](v:α→H)(h:Ps fun p q=>de p q-inner ℝ (v p) (v q)):∃(K:Type)(_:Countable K)(w:K→H),∀f,HasSum (fun k=>inner ℝ (w k) f*inner ℝ (w k) f) (inner ℝ f f-∑p,inner ℝ (v p) f*inner ℝ (v p) f):=by
  obtain ⟨B,e⟩:=fac h fun i j=>by rw [dec,real_inner_comm]
  --> B : α → α → ℝ;  e : ∀ (i j : α), de i j - inner ℝ (v i) (v j) = ∑ k, B k i * B k j
  obtain ⟨s,b,-⟩:=exists_hilbertBasis ℝ H
  --> s : Set H;  b : HilbertBasis ↑s ℝ H
  have:Countable s:=by
    refine Pairwise.countable_of_isOpen_disjoint (s:=fun i=>Metric.ball (b i) (1/2)) (fun i j n=>Metric.ball_disjoint_ball ?_) (fun _=>Metric.isOpen_ball) (fun _=>by simp)
    --> i j : ↑s;  n : i ≠ j  ⊢ 1 / 2 + 1 / 2 ≤ dist (b i) (b j)
    have:=norm_sub_sq_real (b i) (b j)
    --> this : ‖b i - b j‖ ^ 2 = ‖b i‖ ^ 2 - 2 * inner ℝ (b i) (b j) + ‖b j‖ ^ 2
    rw [b.orthonormal.1,b.orthonormal.1,b.orthonormal.2 n] at this
    --> this : ‖b i - b j‖ ^ 2 = 1 ^ 2 - 2 * 0 + 1 ^ 2
    rw [dist_eq_norm];/-> ⊢ 1 / 2 + 1 / 2 ≤ ‖b i - b j‖ -/ nlinarith [norm_nonneg (b i-b j)]
  refine ⟨α⊕s,inferInstance,Sum.elim (fun k=>∑p,B k p•v p) (fun k=>b k-∑p,inner ℝ (b k) (v p)•v p),fun f=>?_⟩
  --> f : H
  --> ⊢ HasSum (fun k => inner ℝ (Sum.elim (fun k => ∑ p, B k p • v p) (fun k => b k - ∑ p, inner ℝ (b k) (v p) • v p) k) f * inner ℝ (Sum.elim (fun k => ∑ p, B k p • v p) (fun k => b k - ∑ p, inner ℝ (b k) (v p) • v p) k) f) …
  let c(p):= inner ℝ (v p) f
  let g:=f-∑p,c p•v p
  have:inner ℝ f f-∑p,c p*c p=∑k,(∑p,B k p*c p)*(∑p,B k p*c p)+inner ℝ g g:=by
    have a:∑k,(∑p,B k p*c p)*(∑p,B k p*c p)=∑p,∑q,c p*(c q*(de p q-inner ℝ (v p) (v q))):=by
      simp only [sum_mul_sum];simp only [e,mul_sum];rw [←rot];sc;/-> x✝⁵ : α;  x✝⁴ : x✝⁵ ∈ univ;  x✝³ : α;  x✝² : x✝³ ∈ univ;  x✝¹ : α;  x✝ : x✝¹ ∈ univ  ⊢ B x✝¹ x✝⁵ * c x✝⁵ * (B x✝¹ x✝³ * c x✝³) = c x✝⁵ * (c x✝³ * (B x✝¹ x✝⁵ * B x✝¹ x✝³)) -/ ring
    have d:inner ℝ (∑p,c p•v p) f=∑p,c p*c p:=by simp [sum_inner,real_inner_smul_left,c]
    rw [a,real_inner_sub_sub_self,real_inner_comm (∑p,c p•v p) f,d,sum_inner]
    --> ⊢ inner ℝ f f - ∑ p, c p * c p = ∑ p, ∑ q, c p * (c q * (de p q - inner ℝ (v p) (v q))) + (inner ℝ f f - 2 * ∑ p, c p * c p + ∑ i, inner ℝ (c i • v i) (∑ p, c p • v p))
    simp only [real_inner_smul_left];simp only [inner_sum,real_inner_smul_right]
    --> ⊢ inner ℝ f f - ∑ p, c p * c p = … + (inner ℝ f f - 2 * ∑ p, c p * c p + ∑ x, c x * ∑ x_1, c x_1 * inner ℝ (v x) (v x_1))
    simp [mul_sub,de,←mul_sum];/-> ⊢ ‖f‖ ^ 2 - ∑ p, c p * c p = ∑ x, c x * c x + (‖f‖ ^ 2 - 2 * ∑ p, c p * c p) -/ ring
  erw [this];apply HasSum.sum
  --> ⊢ HasSum (… ∘ Sum.inl) (∑ k, (∑ p, B k p * c p) * ∑ p, B k p * c p)
  · convert hasSum_fintype (fun k=>(∑p,B k p*c p)*(∑p,B k p*c p)) using 1
    --> ⊢ … ∘ Sum.inl = fun k => …
    ext k;/-> k : α  ⊢ (… ∘ Sum.inl) k = … -/ simp [sum_inner,real_inner_smul_left,c]
  --> ⊢ HasSum (… ∘ Sum.inr) (inner ℝ g g)
  · refine (b.hasSum_inner_mul_inner g g).congr_fun fun k=>?_
    --> k : ↑s  ⊢ … k = inner ℝ g (b k) * inner ℝ (b k) g
    rw [real_inner_comm (b k) g];/-> ⊢ … = inner ℝ (b k) g * inner ℝ (b k) g -/ simp [g,c,inner_sub_left,inner_sub_right,sum_inner,inner_sum,real_inner_smul_left,real_inner_smul_right,mul_comm]
lemma frame (v:α→Space→ℝ)(m:∀p,MemLp (v p) 2)(h:Ps fun p q=>de p q-∫x,v p x*v q x):∃(K:Type)(_:Countable K)(w:K→Space→ℝ),Fr (Sum.elim v w):=by
  have I(g:Lp ℝ 2 (volume:Measure Space)){f:Space→ℝ}(a:MemLp f 2):inner ℝ g (a.toLp f)=∫x,g x*f x:=by
    rw [L2.inner_def];apply integral_congr_ae;filter_upwards [a.coeFn_toLp] with x e;/-> x : Space;  e : ↑↑(MemLp.toLp f a) x = f x  ⊢ inner ℝ (↑↑g x) (↑↑(MemLp.toLp f a) x) = ↑↑g x * f x -/ simp [e,mul_comm]
  have J{f g:Space→ℝ}(a:MemLp f 2)(b:MemLp g 2):inner ℝ (a.toLp f) (b.toLp g)=∫x,f x*g x:=by
    rw [I];apply integral_congr_ae;filter_upwards [a.coeFn_toLp] with x e;/-> x : Space;  e : ↑↑(MemLp.toLp f a) x = f x  ⊢ ↑↑(MemLp.toLp f a) x * g x = f x * g x -/ simp [e]
  have:Fact ((2:ENNReal)≠⊤):=⟨by simp⟩
  obtain ⟨K,c,w,H⟩:=frame0 (fun p=>(m p).toLp _) (by simpa only [J] using h)
  --> K : Type;  c : Countable K;  w : K → ↥(Lp ℝ 2 volume)
  --> H : ∀ (f : ↥(Lp ℝ 2 volume)), HasSum (fun k => inner ℝ (w k) f * inner ℝ (w k) f) (inner ℝ f f - ∑ p, inner ℝ (MemLp.toLp (v p) ⋯) f * inner ℝ (MemLp.toLp (v p) ⋯) f)
  refine ⟨K,c,fun k=>w k,Sum.rec m fun k=>Lp.memLp _,fun f F=>?_⟩
  --> f : Space → ℝ;  F : Cc f
  --> ⊢ HasSum (fun k => (∫ (x : Space), Sum.elim v (fun k => ↑↑(w k)) k x * f x) * ∫ (x : Space), Sum.elim v (fun k => ↑↑(w k)) k x * f x) (∫ (x : Space), f x * f x)
  have:=H ((F.c.memLp_of_hasCompactSupport F.k).toLp f)
  --> this : HasSum (fun k => inner ℝ (w k) (MemLp.toLp f ⋯) * inner ℝ (w k) (MemLp.toLp f ⋯)) (inner ℝ (MemLp.toLp f ⋯) (MemLp.toLp f ⋯) - ∑ p, inner ℝ (MemLp.toLp (v p) ⋯) (MemLp.toLp f ⋯) * inner ℝ (MemLp.toLp (v p) ⋯) (MemLp.toLp f ⋯))
  simp only [J] at this;simp only [I] at this
  --> this : HasSum (fun k => (∫ (x : Space), ↑↑(w k) x * f x) * ∫ (x : Space), ↑↑(w k) x * f x) ((∫ (x : Space), f x * f x) - ∑ x, (∫ (x_1 : Space), v x x_1 * f x_1) * ∫ (x_1 : Space), v x x_1 * f x_1)
  rw [←add_sub_cancel (∑p,(∫x,v p x*f x)*∫x,v p x*f x) (∫x,f x*f x)]
  --> ⊢ HasSum … ((∑ p, (∫ (x : Space), v p x * f x) * ∫ (x : Space), v p x * f x) + ((∫ (x : Space), f x * f x) - ∑ p, (∫ (x : Space), v p x * f x) * ∫ (x : Space), v p x * f x))
  exact HasSum.sum (hasSum_fintype _) this
def pe {n}(σ:Equiv.Perm (Fin n))(f:Cf n→ℝ)(x:Cf n):=f (x∘σ)
lemma pmp {n}(σ:Equiv.Perm (Fin n)):MeasurePreserving (MeasurableEquiv.piCongrLeft (fun _=>Space) σ).symm:=(volume_measurePreserving_piCongrLeft _ σ).symm
lemma pei {n}(σ:Equiv.Perm (Fin n))(f:Cf n→ℝ):∫x:Cf n,f (x∘σ)=∫x,f x:=(pmp σ).integral_comp' f
lemma Te.pe {n}{f:Cf n→ℝ}(h:Te f)(σ):Te (pe σ f):=⟨h.s.comp (contDiff_pi.2 fun i=>contDiff_apply ℝ Space (σ i)),h.k.comp_homeomorph (Homeomorph.piCongrLeft (Y:=fun _=>Space) σ).symm⟩
lemma many {A W E}(d:Fk.Du (α:=α) A W E)(v:α→Space→ℝ)(m:∀p,MemLp (v p) 2)(h:Ps fun p q=>de p q-∫x,v p x*v q x){f:Cf 9→ℝ}(F:Te f)(pa:Pauli 5 f):
 0≤∑σ,(9*∑p,∑q,A p q*(∫y,ann (v p) (pe σ f) y*ann (v q) (pe σ f) y)+72*∑p,∑q,∑r,∑s,W p q r s*(∫y,ann (v q) (ann (v p) (pe σ f)) y*ann (v s) (ann (v r) (pe σ f)) y)-E*∫x,pe σ f x*pe σ f x):=by
  obtain ⟨K,c,w,U⟩:=frame v m h
  --> K : Type;  c : Countable K;  w : K → Space → ℝ;  U : Fr (Sum.elim v w)
  have:=Classical.decEq K
  --> this : DecidableEq K
  have C (σ):=(F.pe σ).cc
  --> C : ∀ (σ : Equiv.Perm (Fin 9)), Cc (pe σ f)
  have P(σ:Equiv.Perm (Fin 9))(k):cf (Sum.elim v w) f (k∘σ)=cf (Sum.elim v w) (pe σ f) k:=by
    unfold cf;rw [←pei σ];congr 1;ext x;congr 1;/-> x : Cf 9  ⊢ ∏ i, Sum.elim v w ((k ∘ ⇑σ) i) ((x ∘ ⇑σ) i) = ∏ i, Sum.elim v w (k i) (x i) -/ exact Equiv.prod_comp σ fun i=>Sum.elim v w (k i) (x i)
  refine ge_of_tendsto (tendsto_finset_sum _ fun σ _=>(((tendsto_finset_sum _ fun p _=>tendsto_finset_sum _ fun q _=>(U.t ((C σ).an (m p)) ((C σ).an (m q))).const_mul (A p q)).const_mul 9).add ((tendsto_finset_sum _ fun p _=>tendsto_finset_sum _ fun q _=>tendsto_finset_sum _ fun r _=>tendsto_finset_sum _ fun s _=>(U.t (((C σ).an (m p)).an (m q)) (((C σ).an (m r)).an (m s))).const_mul (W p q r s)).const_mul 72)).sub ((U.t (C σ) (C σ)).const_mul E)) ?_
  filter_upwards [eventually_ge_atTop (univ.image Sum.inl)] with s hs
  --> s : Finset (α ⊕ K);  hs : image Sum.inl univ ⊆ s  ⊢ (long)
  refine (Fk.fin (ι:= s) d (fun p=>⟨.inl p,hs (by simp)⟩) (fun p q e=>by simpa using e) (fun i=>decide (i.val<5)) (fun k=>cf (Sum.elim v w) f (Subtype.val∘k)) fun i j e z k=>?_).trans_eq (sum_congr rfl fun σ _=>?_)
  --> i j : Fin 9;  e : i ≠ j;  z : decide (↑i < 5) = decide (↑j < 5);  k : Fin 9 → ↥s
  --> ⊢ cf (Sum.elim v w) f (Subtype.val ∘ k ∘ ⇑(Equiv.swap i j)) = -cf (Sum.elim v w) f (Subtype.val ∘ k)
  · rw [←Function.comp_assoc,P];/-> ⊢ cf (Sum.elim v w) (pe (Equiv.swap i j) f) (Subtype.val ∘ k) = -cf (Sum.elim v w) f (Subtype.val ∘ k) -/ simp only [cf,pe,pa i j e (by simpa using z),mul_neg,integral_neg]
  --> σ : Equiv.Perm (Fin 9);  x✝ : σ ∈ univ  ⊢ (long)
  · simp only [Fk.FF,←Function.comp_assoc,P,Fin.comp_cons,U.c (C σ),Sum.elim_inl,U.c ((C σ).an (m _))]
end P
end

noncomputable section
open MeasureTheory Real Finset Filter Topology
namespace P
set_option maxHeartbeats 250000
set_option maxRecDepth 10000
def Up (a b c T V:ℝ):=∃(f:Cf 9→ℝ)(N:ℝ),0<N∧ContDiff ℝ (⊤:ℕ∞) f∧Pauli 5 f∧HI (fun x=>f x^2) N∧HI (fun x=>∑i,∑k,dd i k f x^2) (2*N*T)∧HI (fun x=>(mol a b c).potential x*f x^2) (N*V)
lemma Up.mir {a b c T V}(h:Up a b c T V):Up c b a T V:=by
  have this (x):(mol c b a).potential x=(mol a b c).potential x:=by
    simp only [pote,nr,sum_add_distrib,abs_sub_comm c,abs_sub_comm b a];/-> ⊢ ∑ i, ∑ j < i, 1 / ‖x i - x j‖ - (∑ x_1, 4 * (1 / ‖x x_1 - az c‖) + ∑ x_1, 1 / ‖x x_1 - az b‖ + ∑ x_1, 4 * (1 / ‖x x_1 - az a‖)) + (4 / |b - c| + 16 / |a - c| + 4 / |a - b|) = ∑ i, ∑ j < i, 1 / ‖x i - x j‖ - (∑ x_1, 4 * (1 / ‖x x_1 - az a‖) + ∑ x_1, 1 / ‖x x_1 - az b‖ + ∑ x_1, 4 * (1 / ‖x x_1 - az c‖)) + (4 / |a - b| + 16 / |a - c| + 4 / |b - c|) -/ ring
  simpa only [Up,this] using h
lemma Up.aff {a b c T V}(s t:ℝ)(z:s≠0)(h:Up (s*a+t) (s*b+t) (s*c+t) T V):Up a b c (s^2*T) (|s| *V):=by
  obtain ⟨f,N,p,S,P,n,k,v⟩:=h
  --> f : Cf 9 → ℝ;  N : ℝ;  p : 0 < N;  S : ContDiff ℝ (↑⊤) f;  P : Pauli 5 f;  n : HI (fun x => f x ^ 2) N
  --> k : HI (fun x => ∑ i, ∑ k, dd i k f x ^ 2) (2 * N * T)
  --> v : HI (fun x => (mol (s * a + t) (s * b + t) (s * c + t)).potential x * f x ^ 2) (N * V)
  let w:Cf 9:=fun _=>az t
  obtain ⟨J,j,I⟩:∃J:ℝ,0<J∧∀{g:Cf 9→ℝ}{u},HI g u→HI (fun x=>g (s•x+w)) (J*u):=by
    refine ⟨|(s^Module.finrank ℝ (Cf 9))⁻¹|,by positivity,fun {g u} h=>⟨(h.1.comp_add_right w).comp_smul z,?_⟩⟩
    --> g : Cf 9 → ℝ;  u : ℝ;  h : HI g u
    --> ⊢ ∫ (x : Cf 9), (fun x => g (s • x + w)) x = |(s ^ Module.finrank ℝ (Cf 9))⁻¹| * u
    rw [Measure.integral_comp_smul volume (fun x=>g (x+w)),integral_add_right_eq_self,h.2];/-> ⊢ |(s ^ Module.finrank ℝ (Cf 9))⁻¹| • u = |(s ^ Module.finrank ℝ (Cf 9))⁻¹| * u -/ rfl
  refine ⟨fun x=>f (s•x+w),J*N,by positivity,S.comp (by fun_prop),fun i j a b x=>P i j a b (s•x+w),I n,((I k).cm (s^2)).eq (fun x=>?_) (by ring),((I v).cm |s|).eq (fun x=>?_) (by ring)⟩
  --> x : Cf 9
  --> ⊢ s ^ 2 * ∑ i, ∑ k, dd i k f (s • x + w) ^ 2 = ∑ i, ∑ k, dd i k (fun x => f (s • x + w)) x ^ 2
  · have this (i k):dd i k (fun x=>f (s•x+w)) x= s*dd i k f (s•x+w):=by
      have:HasFDerivAt (fun x=>f (s•x+w)) _ x:=(S.differentiable (by simp) _).hasFDerivAt.comp x (((hasFDerivAt_id (𝕜:=ℝ) x).const_smul s).add_const w)
      --> this : HasFDerivAt (fun x => f (s • x + w)) (fderiv ℝ f (s • x + w) ∘SL (s • ContinuousLinearMap.id ℝ (Cf 9))) x
      rw [dd,this.fderiv];/-> ⊢ (fderiv ℝ f (s • x + w) ∘SL (s • ContinuousLinearMap.id ℝ (Cf 9))) (Pi.single i (ee k)) = s * dd i k f (s • x + w) -/ simp [dd]
    simp only [this,mul_pow,mul_sum]
  --> x : Cf 9
  --> ⊢ |s| * ((mol (s * a + t) (s * b + t) (s * c + t)).potential (s • x + w) * f (s • x + w) ^ 2) = (mol a b c).potential x * (fun x => f (s • x + w)) x ^ 2
  · rw [←mul_assoc];refine congrArg (·*_) ?_
    --> ⊢ |s| * (mol (s * a + t) (s * b + t) (s * c + t)).potential (s • x + w) = (mol a b c).potential x
    have A(i j):‖(s•x+w) i-(s•x+w) j‖=|s| *‖x i-x j‖:=by simp [w,←smul_sub,norm_smul]
    have B(i a):‖(s•x+w) i-az (s*a+t)‖=|s| *‖x i-az a‖:=by
      rw [←Real.norm_eq_abs,←norm_smul];refine congrArg _ ?_;ext k;fin_cases k <;> simp [w,az];/-> ⊢ s * (x i).ofLp 2 - s * a = s * ((x i).ofLp 2 - a) -/ ring
    have C (a b):|s*a+t-(s*b+t)|=|s| *|a-b|:=by rw [←abs_mul];congr 1;/-> ⊢ s * a + t - (s * b + t) = s * (a - b) -/ ring
    have D(a b:ℝ):a/(|s| *b)=|s|⁻¹*(a/b):=by ring
    simp only [pote,nr,A,B,C,D,sum_add_distrib,←mul_sum]
    --> ⊢ |s| * (|s|⁻¹ * ∑ i, ∑ i_1 < i, 1 / ‖x i - x i_1‖ - (4 * (|s|⁻¹ * ∑ i, 1 / ‖x i - az a‖) + |s|⁻¹ * ∑ i, 1 / ‖x i - az b‖ + 4 * (|s|⁻¹ * ∑ i, 1 / ‖x i - az c‖)) + (|s|⁻¹ * (4 / |a - b|) + |s|⁻¹ * (16 / |a - c|) + |s|⁻¹ * (4 / |b - c|))) = ∑ i, ∑ j < i, 1 / ‖x i - x j‖ - (4 * ∑ i, 1 / ‖x i - az a‖ + ∑ i, 1 / ‖x i - az b‖ + 4 * ∑ i, 1 / ‖x i - az c‖) + (4 / |a - b| + 16 / |a - c| + 4 / |b - c|)
    have:|s|≠0:=by positivity
    rw [←eq_inv_mul_iff_mul_eq₀ this];/-> ⊢ … + … = |s|⁻¹ * (… + …) -/ ring
def CI (F:ℝ→Cf 9→ℝ):=∃u:ℝ→ℝ,Continuous u∧∀e,HI (F e) (u e)
lemma CI.add {F G}(a:CI F)(b:CI G):CI fun e x=>F e x+G e x:=let ⟨_,c,h⟩:=a;let ⟨_,d,k⟩:=b;⟨_,c.add d,fun e=>(h e).add (k e)⟩
lemma CI.eq {F G}(a:CI F)(b:∀e x,F e x=G e x):CI G:=by rwa [←funext₂ b]
lemma CI.su {n}{F:Fin n→_}(a:∀i,CI (F i)):CI fun e x=>∑i,F i e x:=by
  choose u c h using a;/-> u : Fin n → ℝ → ℝ;  c : ∀ (i : Fin n), Continuous (u i);  h : ∀ (i : Fin n) (e : ℝ), HI (F i e) (u i e) -/ exact ⟨_,continuous_finset_sum _ fun i _=>c i,fun e=>HI.su fun i=>h i e⟩
lemma ci {g f:Cf 9→ℝ}(G:Bc g)(F:Integrable f)(w:ℝ→ℝ)(c:Continuous w):CI fun e x=>w e*(g (e•x)*f x):=by
  obtain ⟨C,b⟩:=G.b
  --> C : ℝ;  b : ∀ (x : Cf 9), ‖g x‖ ≤ C
  have:=G.c
  --> this : Continuous g
  have I(e:ℝ):Integrable fun x=>g (e•x)*f x:=F.bdd_mul (Continuous.aestronglyMeasurable (by fun_prop)) (.of_forall fun x=>b _)
  exact ⟨_,c.mul (continuous_of_dominated (bound:=fun x=>C*‖f x‖) (fun e=>(I e).1) (fun e=>.of_forall fun x=>by rw [norm_mul];gcongr;exact b _) (F.norm.const_mul C) (.of_forall fun x=>by fun_prop)),fun e=>(hi (I e)).cm _⟩
lemma Up.le {a b c T V}(h:Up a b c T V):(mol a b c).groundEnergy≤T+V:=by
  obtain ⟨f,N,p,S,P,n,k,v⟩:=h
  --> f : Cf 9 → ℝ;  N : ℝ;  p : 0 < N;  S : ContDiff ℝ (↑⊤) f;  P : Pauli 5 f;  n : HI (fun x => f x ^ 2) N
  --> k : HI (fun x => ∑ i, ∑ k, dd i k f x ^ 2) (2 * N * T)
  --> v : HI (fun x => (mol a b c).potential x * f x ^ 2) (N * V)
  obtain ⟨g,G,g0,gs⟩:∃g:Cf 9→ℝ,Te g∧g 0=1∧∀(σ:Equiv.Perm (Fin 9)) x,g (x∘σ)=g x:=by
    let B:ContDiffBump (0:Space):=⟨1,2,by simp,by simp⟩
    refine ⟨fun x=>∏i,B (x i),⟨contDiff_prod fun i _=>B.contDiff.comp (contDiff_apply ℝ Space i),.intro (isCompact_univ_pi fun _=>B.hasCompactSupport) fun x e=>by_contra fun k=>e fun i _=>subset_tsupport _ (prod_ne_zero_iff.1 k i (mem_univ _))⟩,prod_eq_one fun i _=>B.one_of_mem_closedBall (by simp [B]),fun σ x=>Equiv.prod_comp σ fun i=>B (x i)⟩
  have bc{g:Cf 9→ℝ}(h:Te g):Bc g:=⟨h.s.continuous,h.k.exists_bound_of_continuous h.s.continuous⟩
  have g2:=(bc G).mul (bc G)
  --> g2 : Bc fun x => g x * g x
  have m:MemLp f 2:=(memLp_two_iff_integrable_sq S.continuous.aestronglyMeasurable).2 n.1
  have this (i j):CI fun e x=>1/2*(g (e•x)*dd i j f x+e*dd i j g (e•x)*f x)^2:=by
    have c:Continuous (dd i j f):=(S.continuous_fderiv (by simp)).clm_apply continuous_const
    have I:Integrable fun x=>dd i j f x^2:=k.1.mono' (c.pow 2).aestronglyMeasurable (.of_forall fun x=>by
      --> x : Cf 9  ⊢ ‖dd i j f x ^ 2‖ ≤ ∑ i, ∑ k, dd i k f x ^ 2
      rw [norm_of_nonneg (sq_nonneg _)]
      --> ⊢ dd i j f x ^ 2 ≤ ∑ i, ∑ k, dd i k f x ^ 2
      exact (single_le_sum (f:=fun j=>dd i j f x^2) (fun _ _=>sq_nonneg _) (mem_univ j)).trans (single_le_sum (f:=fun i=>∑j,dd i j f x^2) (fun _ _=>by positivity) (mem_univ i)))
    have d:Bc (dd i j g):=bc (G.pd _)
    exact (((ci g2 I (fun _=>1/2) (by fun_prop)).add (ci ((bc G).mul d) (m.integrable_mul ((memLp_two_iff_integrable_sq c.aestronglyMeasurable).2 I)) id (by fun_prop))).add (ci (d.mul d) n.1 (fun e=>e^2/2) (by fun_prop))).eq fun e x=>by simp only [id,Pi.mul_apply];/-> e : ℝ;  x : Cf 9  ⊢ 1 / 2 * (g (e • x) * g (e • x) * dd i j f x ^ 2) + e * (g (e • x) * dd i j g (e • x) * (f x * dd i j f x)) + e ^ 2 / 2 * (dd i j g (e • x) * dd i j g (e • x) * f x ^ 2) = … -/ ring
  obtain ⟨E,cE,hE⟩:=(CI.su fun i=>CI.su (this i)).add (ci g2 v.1 (fun _=>1) (by fun_prop))
  --> E : ℝ → ℝ;  cE : Continuous E
  --> hE : ∀ (e : ℝ), HI ((fun e x => ∑ i, ∑ i_1, 1 / 2 * (g (e • x) * dd i i_1 f x + e * dd i i_1 g (e • x) * f x) ^ 2 + 1 * (g (e • x) * g (e • x) * ((mol a b c).potential x * f x ^ 2))) e) (E e)
  obtain ⟨M,cM,hM⟩:=ci g2 n.1 (fun _=>1) (by fun_prop)
  --> M : ℝ → ℝ;  cM : Continuous M
  --> hM : ∀ (e : ℝ), HI ((fun e x => 1 * (g (e • x) * g (e • x) * f x ^ 2)) e) (M e)
  have M0:M 0=N:=(hM 0).2.symm.trans (n.eq (by simp [g0]) rfl).2
  have E0:E 0=N*(T+V):=(hE 0).2.symm.trans (((k.cm (1/2)).add v).eq (by simp [g0,mul_sum]) (by ring)).2
  have t:Tendsto (fun e=>E e/M e) (𝓝 0) (𝓝 (E 0/M 0)):=(cE.tendsto 0).div (cM.tendsto 0) (M0▸p.ne')
  rw [M0,E0,mul_div_cancel_left₀ _ p.ne'] at t
  --> t : Tendsto (fun e => E e / M e) (𝓝 0) (𝓝 (T + V))
  refine ge_of_tendsto (t.mono_left (nhdsWithin_le_nhds (s:={0}ᶜ))) ?_
  --> ⊢ ∀ᶠ (c_1 : ℝ) in 𝓝[≠] 0, (mol a b c).groundEnergy ≤ E c_1 / M c_1
  filter_upwards [self_mem_nhdsWithin,nhdsWithin_le_nhds ((cM.tendsto 0).eventually_const_lt (M0▸p))] with e z (q:0<M e)
  --> e : ℝ;  z : e ∈ {0}ᶜ;  q : 0 < M e  ⊢ (mol a b c).groundEnergy ≤ E e / M e
  obtain ⟨r,R⟩:∃r:ℝ,r^2=(M e)⁻¹:=⟨_,sq_sqrt (by positivity)⟩
  have:=G.s
  --> this : ContDiff ℝ (↑⊤) g
  refine csInf_le (bdd a b c) ⟨fun x=>r*(g (e•x)*f x),⟨by fun_prop,((G.k.comp_smul (c:=e) z).mul_right (f':=f)).mul_left (f:=fun _=>r),fun i j a b x=>?_,(((hM e).cm (r^2)).eq (fun x=>by ring) (by rw [R];field_simp)).2⟩,(((hE e).cm (r^2)).eq (fun x=>?_) (by rw [R];ring)).2⟩
  --> v : HI (fun x => (mol a✝ b✝ c).potential x * f x ^ 2) (N * V)
  --> hE : ∀ (e : ℝ), HI ((fun e x => … + 1 * (g (e • x) * g (e • x) * ((mol a✝ b✝ c).potential x * f x ^ 2))) e) (E e)
  --> i j : Fin 9;  a : i ≠ j;  b : ↑i < 5 ↔ ↑j < 5;  x : Fin 9 → Space
  --> ⊢ (fun x => r * (g (e • x) * f x)) (x ∘ ⇑(Equiv.swap i j)) = -(fun x => r * (g (e • x) * f x)) x
  · dsimp only;rw [P i j a b,show g (e•x∘Equiv.swap i j)=g (e•x) from gs _ (e•x)];/-> ⊢ r * (g (e • x) * -f x) = -(r * (g (e • x) * f x)) -/ ring
  --> x : Cf 9
  --> ⊢ r ^ 2 * (fun e x => ∑ i, ∑ i_1, 1 / 2 * (g (e • x) * dd i i_1 f x + e * dd i i_1 g (e • x) * f x) ^ 2 + 1 * (g (e • x) * g (e • x) * ((mol a b c).potential x * f x ^ 2))) e x = kinetic (mol a b c).mass (fun x => r * (g (e • x) * f x)) x + (mol a b c).potential x * (fun x => r * (g (e • x) * f x)) x ^ 2
  · have this (i j):dd i j (fun x=>r*(g (e•x)*f x)) x= r*(g (e•x)*dd i j f x+e*dd i j g (e•x)*f x):=by
      have:HasFDerivAt (fun x=>r*(g (e•x)*f x)) _ x:=(((G.d _).hasFDerivAt.comp x ((hasFDerivAt_id (𝕜:=ℝ) x).const_smul e)).mul (S.differentiable (by simp) x).hasFDerivAt).const_mul r
      --> this : HasFDerivAt (fun x => r * (g (e • x) * f x)) (r • ((g ∘ (e • id)) x • fderiv ℝ f x + f x • fderiv ℝ g ((e • id) x) ∘SL (e • ContinuousLinearMap.id ℝ (Cf 9)))) x
      rw [dd,this.fderiv];simp [dd];/-> ⊢ r * (g (e • x) * (fderiv ℝ f x) (Pi.single i (ee j))) + r * (f x * (e * (fderiv ℝ g (e • x)) (Pi.single i (ee j)))) = r * (g (e • x) * (fderiv ℝ f x) (Pi.single i (ee j)) + e * (fderiv ℝ g (e • x)) (Pi.single i (ee j)) * f x) -/ ring
    simp only [kine,this,mul_pow,←mul_sum];/-> ⊢ r ^ 2 * (1 / 2 * ∑ i, ∑ i_1, … + …) = 1 / 2 * (r ^ 2 * ∑ i, ∑ i_1, (g (e • x) * dd i i_1 f x + e * dd i i_1 g (e • x) * f x) ^ 2) + (mol a b c).potential x * (r ^ 2 * (g (e • x) ^ 2 * f x ^ 2)) -/ ring
end P
end

noncomputable section
open MeasureTheory Real Finset Filter Topology
namespace P
set_option maxHeartbeats 250000
set_option maxRecDepth 10000
lemma marg {G Y:Type}[Fintype G][DecidableEq G][Fintype Y][DecidableEq Y](w:G→Y→ℝ)(i j:G)(h:∀g,g≠i→ g≠j→∑y,w g y=1)(B:Y→Y→ℝ):∑t:G→Y,(∏g,w g (t g))*B (t i) (t j)= if i=j then ∑x,w i x*B x x else ∑x,∑y,w i x*w j y*B x y:=by
  have:∑t:G→Y,(∏g,w g (t g))*B (t i) (t j)=∑x,∑y,(∏g,∑z,w g z*(if g= i then de z x else 1)*(if g=j then de z y else 1))*B x y:=by
    simp only [Fintype.prod_sum,prod_mul_distrib,prod_ite_eq',mem_univ,if_true,sum_mul];rw [rot];/-> ⊢ … = ∑ k, ∑ i_1, ∑ j_1, (∏ x, w x (k x)) * de (k i) i_1 * de (k j) j_1 * B i_1 j_1 -/ simp [de]
  rw [this];split_ifs with e
  --> e : i = j
  --> ⊢ ∑ x, ∑ y, (∏ g, ∑ z, (w g z * if g = i then de z x else 1) * if g = j then de z y else 1) * B x y = ∑ x, w i x * B x x
  · subst e
    --> h : ∀ (g : G), g ≠ i → g ≠ i → ∑ y, w g y = 1
    --> this : ∑ t, (∏ g, w g (t g)) * B (t i) (t i) = ∑ x, ∑ y, (∏ g, ∑ z, … * if g = i then de z y else 1) * B x y
    --> ⊢ ∑ x, ∑ y, (∏ g, ∑ z, … * if g = i then de z y else 1) * B x y = ∑ x, w i x * B x x
    conv_lhs=>arg 2;ext x;arg 2;ext y;rw [Fintype.prod_eq_single i (fun g n=>by simp [n,h])]
    --> ⊢ ∑ x, ∑ y, (∑ z, (w i z * if i = i then de z x else 1) * if i = i then de z y else 1) * B x y = ∑ x, w i x * B x x
    simp [de]
  --> e : ¬i = j
  --> ⊢ ∑ x, ∑ y, (∏ g, ∑ z, (w g z * if g = i then de z x else 1) * if g = j then de z y else 1) * B x y = ∑ x, ∑ y, w i x * w j y * B x y
  · sc;rw [Fintype.prod_eq_mul i j e (fun g n=>by simp [n.1,n.2,h])];/-> x✝³ : Y;  x✝² : x✝³ ∈ univ;  x✝¹ : Y;  x✝ : x✝¹ ∈ univ  ⊢ ((∑ z, (w i z * if i = i then de z x✝³ else 1) * if i = j then de z x✝¹ else 1) * ∑ z, (w j z * if j = i then de z x✝³ else 1) * if j = j then de z x✝¹ else 1) * B x✝³ x✝¹ = w i x✝³ * w j x✝¹ * B x✝³ x✝¹ -/ simp [e,Ne.symm e,de]
abbrev Ob:=Fin 5×Fin 9
abbrev Tu:=Fin 9→Ob
abbrev Pm:=Equiv.Perm (Fin 9)
def gp (i:Fin 9):Fin 5:=⟨i.val%5,by omega⟩
def Sg (σ:Pm):ℝ:= if ∀i,(σ i).val/5= i.val/5 then ((Equiv.Perm.sign σ:ℤ):ℝ) else 0
lemma Sgm (σ τ:Pm):Sg σ*Sg (σ*τ)=Sg σ^2*Sg τ∧Sg σ*Sg (τ*σ)=Sg σ^2*Sg τ:=by
  by_cases h:∀i,(σ i).val/5= i.val/5
  --> h : ∀ (i : Fin 9), ↑(σ i) / 5 = ↑i / 5
  · have:(∀i,(τ (σ i)).val/5= i.val/5)↔∀i,(τ i).val/5= i.val/5:=σ.forall_congr fun i=>by rw [h]
    simp only [Sg,Equiv.Perm.mul_apply,h,this,implies_true,if_true,map_mul];push_cast;constructor <;> split_ifs <;> ring
  --> h : ¬∀ (i : Fin 9), ↑(σ i) / 5 = ↑i / 5
  · simp [show Sg σ=0 from if_neg h]
lemma Sgs {i j:Fin 9}(n:i≠j):Sg (Equiv.swap i j)= -de (i.val/5) (j.val/5):=by
  have:(∀k,(Equiv.swap i j k).val/5=k.val/5)↔i.val/5=j.val/5:=⟨fun h=>by simpa using h j,fun h k=>by rw [Equiv.swap_apply_def];/-> h : ↑i / 5 = ↑j / 5;  k : Fin 9  ⊢ ↑(if k = i then j else if k = j then i else k) / 5 = ↑k / 5 -/ split_ifs <;> simp_all⟩
  simp only [Sg,this,de];/-> ⊢ (if ↑i / 5 = ↑j / 5 then ↑↑(Equiv.Perm.sign (Equiv.swap i j)) else 0) = -if ↑i / 5 = ↑j / 5 then 1 else 0 -/ split_ifs <;> simp [n]
lemma Sg1:Sg 1=1:=by simp [Sg]
def ob (a:Fin 5→Fin 9):Tu:=fun i=>(gp i,a (gp i))
def M2 (B:Ob→Ob→Ob→Ob→ℝ)(u v:Tu):=∑i,∑j,if i=j then 0 else B (u i) (v i) (u j) (v j)*∏k,if k= i∨k=j then 1 else de (u k) (v k)
def EE (c:Fin 5→Fin 9→ℝ)(B:Ob→Ob→Ob→Ob→ℝ):=∑i,∑j,if i=j then 0 else ∑a,∑b,if gp i=gp j then c (gp i) a*c (gp i) b*B (gp i,a) (gp i,b) (gp i,a) (gp i,b) else c (gp i) a^2*c (gp j) b^2*(B (gp i,a) (gp i,a) (gp j,b) (gp j,b)-de (i.val/5) (j.val/5)*B (gp i,a) (gp j,b) (gp j,b) (gp i,a))
abbrev Ix:=(Fin 5→Fin 9)×Pm
def co (c:Fin 5→Fin 9→ℝ)(t:Ix):=(∏g,c g (t.1 g))*Sg t.2
def tu (t:Ix):Tu:=ob t.1∘t.2
@[irreducible] def NN:=∑σ,Sg σ^2
lemma NNp:0<NN:=by unfold NN;/-> ⊢ 0 < ∑ σ, Sg σ ^ 2 -/ exact sum_pos' (fun _ _=>sq_nonneg _) ⟨1,mem_univ _,by simp [Sg1]⟩
structure Cg (c:Fin 5→Fin 9→ℝ):Prop where
 n:∀g,∑a,c g a^2=1
 z:∀a,a≠0→c 4 a=0
variable {c:Fin 5→Fin 9→ℝ}
lemma sla {i j:Fin 9}(n:i≠j)(a b)(F:Fin 9→Fin 9→ℝ):∑σ,Sg σ*(F (σ i) (σ j)*∏k,if k= i∨k=j then 1 else de (ob a k) (ob b (σ k)))=(∏k,if k= i∨k=j then 1 else de (a (gp k)) (b (gp k)))*(F i j-de (i.val/5) (j.val/5)*F j i):=by
  have p(σ:Pm)(h:∀k,k≠i→k≠j→σ k=k):(∏k,if k= i∨k=j then 1 else de (ob a k) (ob b (σ k)))=∏k,if k= i∨k=j then 1 else de (a (gp k)) (b (gp k)):= prod_congr rfl fun k _=>by
    --> σ : Pm;  h : ∀ (k : Fin 9), k ≠ i → k ≠ j → σ k = k;  k : Fin 9;  x✝ : k ∈ univ
    --> ⊢ (if k = i ∨ k = j then 1 else de (ob a k) (ob b (σ k))) = …
    split_ifs with e;rfl;rw [h k (by tauto) (by tauto)];/-> e : ¬(k = i ∨ k = j)  ⊢ de (ob a k) (ob b k) = de (a (gp k)) (b (gp k)) -/ simp [de,ob]
  rw [Fintype.sum_eq_add (1:Pm) (Equiv.swap i j) (fun e=>n (Equiv.swap_eq_one_iff.1 e.symm))]
  --> ⊢ Sg 1 * (F (1 i) (1 j) * ∏ k, if k = i ∨ k = j then 1 else de (ob a k) (ob b (1 k))) + Sg (Equiv.swap i j) * (F ((Equiv.swap i j) i) ((Equiv.swap i j) j) * ∏ k, if k = i ∨ k = j then 1 else de (ob a k) (ob b ((Equiv.swap i j) k))) = …
  · rw [p 1 (by simp),p _ fun k=>Equiv.swap_apply_of_ne_of_ne,Sg1,Sgs n];simp only [Equiv.swap_apply_left,Equiv.swap_apply_right,Equiv.Perm.one_apply];/-> ⊢ 1 * (F i j * ∏ k, …) + -de (↑i / 5) (↑j / 5) * (F j i * ∏ k, if k = i ∨ k = j then 1 else de (a (gp k)) (b (gp k))) = (∏ k, if k = i ∨ k = j then 1 else de (a (gp k)) (b (gp k))) * … -/ ring
  --> ⊢ ∀ (x : Pm), x ≠ 1 ∧ x ≠ Equiv.swap i j → Sg x * (F (x i) (x j) * ∏ k, if k = i ∨ k = j then 1 else de (ob a k) (ob b (x k))) = 0
  rintro σ ⟨x,y⟩;by_contra h
  --> σ : Pm;  x : σ ≠ 1;  y : σ ≠ Equiv.swap i j
  --> h : ¬Sg σ * (F (σ i) (σ j) * ∏ k, if k = i ∨ k = j then 1 else de (ob a k) (ob b (σ k))) = 0  ⊢ False
  simp only [mul_eq_zero,not_or] at h
  --> h : ¬Sg σ = 0 ∧ ¬F (σ i) (σ j) = 0 ∧ ¬(∏ k, if k = i ∨ k = j then 1 else de (ob a k) (ob b (σ k))) = 0
  have s:∀i,(σ i).val/5= i.val/5:=by_contra fun e=>h.1 (if_neg e)
  have f(k)(e:¬(k= i∨k=j)):σ k=k:=by
    have t:= prod_ne_zero_iff.1 h.2.2 k (mem_univ _);rw [if_neg e] at t
    --> t : de (ob a k) (ob b (σ k)) ≠ 0
    have t:ob a k=ob b (σ k):=by_contra fun e=>t (if_neg e)
    have:k.val%5=(σ k).val%5:=congrArg (·.1.1) t
    have:= s k;/-> this : ↑(σ k) / 5 = ↑k / 5 -/ omega
  have I:=σ.injective
  --> I : Function.Injective ⇑σ
  have u:=f (σ i);have v:=f (σ j);rw [I.eq_iff] at u v
  --> u : ¬(σ i = i ∨ σ i = j) → σ i = i;  v : ¬(σ j = i ∨ σ j = j) → σ j = j
  have w:=I.ne n
  --> w : σ i ≠ σ j
  clear h s p
  by_cases e:σ i= i
  --> e : σ i = i
  · exact x (Equiv.ext fun k=>by change σ k=k;/-> k : Fin 9 -/ grind)
  --> e : ¬σ i = i
  · exact y (Equiv.ext fun k=>by rw [Equiv.swap_apply_def];/-> k : Fin 9  ⊢ σ k = if k = i then j else if k = j then i else k -/ grind)
lemma Cg.w (C:Cg c){i j:Fin 9}(n:i≠j)(a b:Fin 5→Fin 9):(∏g,c g (a g))*(∏g,c g (b g))*(∏k,if k= i∨k=j then 1 else de (a (gp k)) (b (gp k)))=∏g,c g (a g)*c g (b g)*if g=gp i∧g=gp j then 1 else de (a g) (b g):=by
  have x:∀i j k:Fin 9,i≠j→¬(k= i∨k=j)→¬(gp k=gp i∧gp k=gp j):=by decide
  have y:∀(i j:Fin 9)(g:Fin 5),¬(g=gp i∧g=gp j)→ g=4∨∃k,gp k=g∧¬(k= i∨k=j):=by decide
  by_cases h:∀g,¬(g=gp i∧g=gp j)→a g=b g
  --> h : ∀ (g : Fin 5), ¬(g = gp i ∧ g = gp j) → a g = b g
  · simp only [prod_mul_distrib];refine congrArg (HMul.hMul _) ((prod_eq_one fun k _=>?_).trans (prod_eq_one fun g _=>?_).symm)
    --> k : Fin 9;  x✝ : k ∈ univ  ⊢ (if k = i ∨ k = j then 1 else de (a (gp k)) (b (gp k))) = 1
    · split_ifs with e;rfl;/-> e : ¬(k = i ∨ k = j)  ⊢ de (a (gp k)) (b (gp k)) = 1 -/ exact if_pos (h _ (x i j k n e))
    --> g : Fin 5;  x✝ : g ∈ univ  ⊢ (if g = gp i ∧ g = gp j then 1 else de (a g) (b g)) = 1
    · split_ifs with e;rfl;/-> e : ¬(g = gp i ∧ g = gp j)  ⊢ de (a g) (b g) = 1 -/ exact if_pos (h _ e)
  --> h : ¬∀ (g : Fin 5), ¬(g = gp i ∧ g = gp j) → a g = b g
  simp only [not_forall] at h;obtain ⟨g,e,h⟩:=h
  --> g : Fin 5;  e : ¬(g = gp i ∧ g = gp j);  h : ¬a g = b g
  refine .trans ?_ (prod_eq_zero (mem_univ g) (by rw [if_neg (by assumption)];simp [e,de,h])).symm
  --> ⊢ (((∏ g, c g (a g)) * ∏ g, c g (b g)) * ∏ k, if k = i ∨ k = j then 1 else de (a (gp k)) (b (gp k))) = 0
  obtain rfl|⟨k,rfl,e⟩:=y i j g e
  --> e : ¬(4 = gp i ∧ 4 = gp j);  h : ¬a 4 = b 4
  · rw [←prod_mul_distrib,prod_eq_zero (mem_univ (4:Fin 5)),zero_mul]
    --> ⊢ c 4 (a 4) * c 4 (b 4) = 0
    by_cases e:a 4=0
    --> e : a 4 = 0
    · simp [C.z (b 4) (by omega)]
    --> e : ¬a 4 = 0
    · simp [C.z _ e]
  --> k : Fin 9;  e✝ : ¬(k = i ∨ k = j);  e : ¬(gp k = gp i ∧ gp k = gp j);  h : ¬a (gp k) = b (gp k)
  · exact mul_eq_zero_of_right _ (prod_eq_zero (mem_univ k) (by rw [if_neg (by assumption)];/-> ⊢ de (a (gp k)) (b (gp k)) = 0 -/ simp [e,de,h]))
lemma r22 {α β γ δ}{s:Finset α}{t:Finset β}{u:Finset γ}{v:Finset δ}(f:α→β→γ→δ→ℝ):∑i∈s,∑j∈t,∑k∈u,∑l∈v,f i j k l=∑k∈u,∑l∈v,∑i∈s,∑j∈t,f i j k l:=(rot _).trans (sum_congr rfl fun _ _=>rot _)
lemma Cg.two (C:Cg c)(B):∑s,∑t,co c s*co c t*M2 B (tu s) (tu t)=NN*EE c B:=by
  have m(u v)(σ:Pm):M2 B (u∘σ) (v∘σ)=M2 B u v:=by
    refine Fintype.sum_equiv σ _ _ fun i=>Fintype.sum_equiv σ _ _ fun j=>?_
    --> i j : Fin 9
    --> ⊢ (if i = j then 0 else B ((u ∘ ⇑σ) i) ((v ∘ ⇑σ) i) ((u ∘ ⇑σ) j) ((v ∘ ⇑σ) j) * ∏ k, if k = i ∨ k = j then 1 else de ((u ∘ ⇑σ) k) ((v ∘ ⇑σ) k)) = if σ i = σ j then 0 else B (u (σ i)) (v (σ i)) (u (σ j)) (v (σ j)) * ∏ k, if k = σ i ∨ k = σ j then 1 else de (u k) (v k)
    conv_rhs=>rw [←Equiv.prod_comp σ]
    --> ⊢ … = if σ i = σ j then 0 else … * ∏ i_1, if σ i_1 = σ i ∨ σ i_1 = σ j then 1 else de (u (σ i_1)) (v (σ i_1))
    simp only [σ.injective.eq_iff,Function.comp]
  trans NN*∑a:Fin 5→Fin 9,∑b:Fin 5→Fin 9,(∏g,c g (a g))*(∏g,c g (b g))*∑σ,Sg σ*M2 B (ob a) (ob b∘σ)
  --> ⊢ … = NN * ∑ a, ∑ b, ((∏ g, c g (a g)) * ∏ g, c g (b g)) * ∑ σ, Sg σ * M2 B (ob a) (ob b ∘ ⇑σ)
  · simp only [Fintype.sum_prod_type,mul_sum _ _ NN];rw [sw];refine sum_congr rfl fun a _=>sum_congr rfl fun b _=>?_
    --> a : Fin 5 → Fin 9;  x✝¹ : a ∈ univ;  b : Fin 5 → Fin 9;  x✝ : b ∈ univ
    --> ⊢ ∑ j, ∑ y, co c (a, j) * co c (b, y) * M2 B (tu (a, j)) (tu (b, y)) = NN * (((∏ g, c g (a g)) * ∏ g, c g (b g)) * ∑ σ, Sg σ * M2 B (ob a) (ob b ∘ ⇑σ))
    rw [NN,sum_mul];refine sum_congr rfl fun σ _=>?_
    --> σ : Pm;  x✝ : σ ∈ univ
    --> ⊢ ∑ y, co c (a, σ) * co c (b, y) * M2 B (tu (a, σ)) (tu (b, y)) = Sg σ ^ 2 * …
    rw [←Equiv.sum_comp (Equiv.mulRight σ),mul_sum,mul_sum];refine sum_congr rfl fun τ _=>?_
    --> τ : Pm;  x✝ : τ ∈ univ
    --> ⊢ co c (a, σ) * co c (b, (Equiv.mulRight σ) τ) * M2 B (tu (a, σ)) (tu (b, (Equiv.mulRight σ) τ)) = Sg σ ^ 2 * (((∏ g, c g (a g)) * ∏ g, c g (b g)) * (Sg τ * M2 B (ob a) (ob b ∘ ⇑τ)))
    rw [←m (ob a) _ σ];simp only [co,tu,Equiv.coe_mulRight,Equiv.Perm.coe_mul,Function.comp_assoc]
    --> ⊢ (∏ x, c x (a x)) * Sg σ * ((∏ x, c x (b x)) * Sg (τ * σ)) * M2 B (ob a ∘ ⇑σ) (ob b ∘ ⇑τ ∘ ⇑σ) = Sg σ ^ 2 * (((∏ x, c x (a x)) * ∏ x, c x (b x)) * (Sg τ * M2 B (ob a ∘ ⇑σ) (ob b ∘ ⇑τ ∘ ⇑σ)))
    linear_combination (∏g,c g (a g))*(∏g,c g (b g))*M2 B (ob a∘σ) (ob b∘τ∘σ)*(Sgm σ τ).2
  --> ⊢ NN * ∑ a, ∑ b, ((∏ g, c g (a g)) * ∏ g, c g (b g)) * ∑ σ, Sg σ * M2 B (ob a) (ob b ∘ ⇑σ) = NN * EE c B
  refine congrArg (HMul.hMul _) ?_
  --> ⊢ ∑ a, ∑ b, ((∏ g, c g (a g)) * ∏ g, c g (b g)) * ∑ σ, Sg σ * M2 B (ob a) (ob b ∘ ⇑σ) = EE c B
  have this (a b):∑σ,Sg σ*M2 B (ob a) (ob b∘σ)=∑i,∑j,if i=j then 0 else (∏k,if k= i∨k=j then 1 else de (a (gp k)) (b (gp k)))*(B (ob a i) (ob b i) (ob a j) (ob b j)-de (i.val/5) (j.val/5)*B (ob a i) (ob b j) (ob a j) (ob b i)):=by
    simp only [M2,mul_sum];rw [←rot];refine sum_congr rfl fun i _=>sum_congr rfl fun j _=>?_
    --> i : Fin 9;  x✝¹ : i ∈ univ;  j : Fin 9;  x✝ : j ∈ univ
    --> ⊢ (∑ k, Sg k * if i = j then 0 else B (ob a i) ((ob b ∘ ⇑k) i) (ob a j) ((ob b ∘ ⇑k) j) * ∏ k_1, if k_1 = i ∨ k_1 = j then 1 else de (ob a k_1) ((ob b ∘ ⇑k) k_1)) = …
    split_ifs with n
    --> n : i = j  ⊢ ∑ x, Sg x * 0 = 0
    · simp only [mul_zero,sum_const_zero]
    --> n : ¬i = j
    --> ⊢ ∑ x, Sg x * (B (ob a i) ((ob b ∘ ⇑x) i) (ob a j) ((ob b ∘ ⇑x) j) * ∏ k, if k = i ∨ k = j then 1 else de (ob a k) ((ob b ∘ ⇑x) k)) = …
    · exact sla n a b fun k l=>B (ob a i) (ob b k) (ob a j) (ob b l)
  simp only [this];simp only [mul_sum];rw [r22];refine sum_congr rfl fun i _=>sum_congr rfl fun j _=>?_
  --> i : Fin 9;  x✝¹ : i ∈ univ;  j : Fin 9;  x✝ : j ∈ univ  ⊢ (long)
  by_cases n:i=j
  --> n : i = j  ⊢ (long)
  · simp only [n,if_true,mul_zero,sum_const_zero]
  --> n : ¬i = j  ⊢ (long)
  simp only [if_neg n,←mul_assoc,C.w n]
  rw [←Fintype.sum_prod_type',←(Equiv.arrowProdEquivProdArrow _ _ _).sum_comp]
  have:= marg (fun g (y:Fin 9×Fin 9)=>c g y.1*c g y.2*if g=gp i∧g=gp j then 1 else de y.1 y.2) (gp i) (gp j) (fun g e _=>by simp [e,Fintype.sum_prod_type,de,←sq,C.n]) fun x y=>B (gp i,x.1) (gp i,x.2) (gp j,y.1) (gp j,y.2)-de (i.val/5) (j.val/5)*B (gp i,x.1) (gp j,y.2) (gp j,y.1) (gp i,x.2)
  refine (sum_congr rfl fun _ _=>rfl).trans (this.trans ?_)
  have hz:gp i=gp j→de (i.val/5) (j.val/5)=0:=fun e=>if_neg ((by decide:∀i j:Fin 9,i≠j→ gp i=gp j→i.val/5≠j.val/5) i j n e)
  generalize de (i.val/5) (j.val/5)=d at hz ⊢
  --> d : ℝ;  hz : gp i = gp j → d = 0  ⊢ (long)
  by_cases e:gp i=gp j
  --> e : gp i = gp j  ⊢ (long)
  · simp [e,Fintype.sum_prod_type,hz e]
  --> e : ¬gp i = gp j  ⊢ (long)
  · simp [e,Ne.symm e,Fintype.sum_prod_type,de,sq]
def M1 (h:Ob→Ob→ℝ)(u v:Tu):=∑i,∏k,if k= i then h (u k) (v k) else de (u k) (v k)
def E1 (c:Fin 5→Fin 9→ℝ)(h:Ob→Ob→ℝ):=∑i,∑a,c (gp i) a^2*h (gp i,a) (gp i,a)
lemma pex {n}(i:Fin n)(f:Fin n→ℝ):∏k,f k=f i*∏k,if k= i then 1 else f k:=by
  rw [←Fintype.prod_ite_eq' i f,←prod_mul_distrib];exact prod_congr rfl fun k _=>by split_ifs <;> simp
lemma Cg.one (C:Cg c)(h):∑s,∑t,co c s*co c t*M1 h (tu s) (tu t)=NN*E1 c h:=by
  have e(i:Fin 9)(x:ℝ):∑j,(if i=j then 0 else x/8)=x:=by simp [sum_ite,filter_ne];/-> ⊢ 8 * (x / 8) = x -/ ring
  have a(u v):M2 (fun p q r s=>h p q/8*de r s) u v=M1 h u v:=by
    refine sum_congr rfl fun i _=>.trans (sum_congr rfl fun j _=>?_) (e i _)
    --> i : Fin 9;  x✝¹ : i ∈ univ;  j : Fin 9;  x✝ : j ∈ univ
    --> ⊢ (if i = j then 0 else (fun p q r s => h p q / 8 * de r s) (u i) (v i) (u j) (v j) * ∏ k, if k = i ∨ k = j then 1 else de (u k) (v k)) = if i = j then 0 else (∏ k, if k = i then h (u k) (v k) else de (u k) (v k)) / 8
    split_ifs with n;/-> n : i = j  ⊢ 0 = 0 -/ rfl
    --> n : ¬i = j
    --> ⊢ ((fun p q r s => h p q / 8 * de r s) (u i) (v i) (u j) (v j) * ∏ k, if k = i ∨ k = j then 1 else de (u k) (v k)) = (∏ k, if k = i then h (u k) (v k) else de (u k) (v k)) / 8
    conv_rhs=>rw [pex i,pex j]
    --> ⊢ … = (if i = i then h (u i) (v i) else de (u i) (v i)) * ((if j = i then 1 else if j = i then h (u j) (v j) else de (u j) (v j)) * ∏ k, if k = j then 1 else if k = i then 1 else …) / 8
    have this (k):(if k=j then 1 else if k= i then 1 else if k= i then h (u k) (v k) else de (u k) (v k))= if k= i∨k=j then 1 else de (u k) (v k):=by grind
    simp only [this,if_true,if_neg (Ne.symm n)];/-> ⊢ (h (u i) (v i) / 8 * de (u j) (v j) * …) = h (u i) (v i) * (de (u j) (v j) * ∏ k, if k = i ∨ k = j then 1 else de (u k) (v k)) / 8 -/ ring
  simp only [←a];rw [C.two];refine congrArg (HMul.hMul _) (sum_congr rfl fun i _=>.trans (sum_congr rfl fun j _=>?_) (e i _))
  --> i : Fin 9;  x✝¹ : i ∈ univ;  j : Fin 9;  x✝ : j ∈ univ  ⊢ (long)
  split_ifs with n g;rfl
  --> n : ¬i = j;  g : gp i = gp j
  --> ⊢ ∑ x, ∑ x_1, c (gp i) x * c (gp i) x_1 * (fun p q r s => h p q / 8 * de r s) (gp i, x) (gp i, x_1) (gp i, x) (gp i, x_1) = (∑ a, c (gp i) a ^ 2 * h (gp i, a) (gp i, a)) / 8
  · simp [de,sum_div,sq,mul_div_assoc]
  --> n : ¬i = j;  g : ¬gp i = gp j
  --> ⊢ ∑ x, ∑ x_1, c (gp i) x ^ 2 * c (gp j) x_1 ^ 2 * ((fun p q r s => h p q / 8 * de r s) (gp i, x) (gp i, x) (gp j, x_1) (gp j, x_1) - de (↑i / 5) (↑j / 5) * (fun p q r s => h p q / 8 * de r s) (gp i, x) (gp j, x_1) (gp j, x_1) (gp i, x)) = (∑ a, c (gp i) a ^ 2 * h (gp i, a) (gp i, a)) / 8
  · simp [de,Ne.symm g,←sum_mul,←mul_sum,C.n,sum_div,mul_div_assoc]
lemma pair0 {n}{f:Fin (n+2)→Space→ℝ}{u:Fin (n+2)→ℝ}(h:∀k,HI (f k) (u k)){w:Space→Space→ℝ}{b}(B:HI (fun x:Space×Space=>f 0 x.1*f 1 x.2*w x.1 x.2) b):HI (fun x:Cf (n+2)=>(∏k,f k (x k))*w (x 0) (x 1)) (b*∏k,if k=0∨k=1 then 1 else u k):=by
  have R:=HI.pi fun k:Fin n=>h k.succ.succ
  --> R : HI (fun x => ∏ i, f i.succ.succ (x i)) (∏ i, u i.succ.succ)
  have:HI (fun z:(Space×Space)×Cf n=>(f 0 z.1.1*f 1 z.1.2*w z.1.1 z.1.2)*∏k:Fin n,f k.succ.succ (z.2 k)) (b*∏k:Fin n,u k.succ.succ):=⟨B.1.mul_prod R.1,by rw [←B.2,←R.2,←integral_prod_mul];/-> ⊢ ∫ (x : (Space × Space) × Cf n), (fun z => f 0 z.1.1 * f 1 z.1.2 * w z.1.1 z.1.2 * ∏ k, f k.succ.succ (z.2 k)) x = ∫ (z : (Space × Space) × (Fin n → Space)), f 0 z.1.1 * f 1 z.1.2 * w z.1.1 z.1.2 * ∏ i, f i.succ.succ (z.2 i) ∂volume.prod volume -/ rfl⟩
  have:=((this.mp _ volume_preserving_prodAssoc.symm).mp ((MeasurableEquiv.refl Space).prodCongr (MeasurableEquiv.piFinSuccAbove (fun _=>Space) 0)) ((MeasurePreserving.id volume).prod (volume_preserving_piFinSuccAbove (fun _=>Space) 0))).mp _ (volume_preserving_piFinSuccAbove (fun _:Fin (n+2)=>Space) 0)
  refine this.eq (fun x=>?_) (by simp [Fin.prod_univ_succ,Fin.succ_succ_ne_one])
  --> x : Fin (n + 1 + 1) → Space  ⊢ (long)
  change f 0 (x 0)*f 1 (x 1)*w (x 0) (x 1)*(∏k:Fin n,f k.succ.succ (x k.succ.succ))=_
  --> ⊢ f 0 (x 0) * f 1 (x 1) * w (x 0) (x 1) * ∏ k, f k.succ.succ (x k.succ.succ) = (∏ k, f k (x k)) * w (x 0) (x 1)
  simp only [Fin.prod_univ_succ,Fin.succ_zero_eq_one];/-> ⊢ … = f 0 (x 0) * (f 1 (x 1) * ∏ k, f k.succ.succ (x k.succ.succ)) * w (x 0) (x 1) -/ ring
lemma ex2 {i j:Fin 9}(n:i≠j):∃σ:Pm,σ 0= i∧σ 1=j:=⟨Equiv.swap 0 i*Equiv.swap 1 (Equiv.swap 0 i j),by revert i j;/-> ⊢ ∀ {i j : Fin 9}, i ≠ j → (Equiv.swap 0 i * Equiv.swap 1 ((Equiv.swap 0 i) j)) 0 = i ∧ (Equiv.swap 0 i * Equiv.swap 1 ((Equiv.swap 0 i) j)) 1 = j -/ decide⟩
lemma pair1 {i j:Fin 9}(n:i≠j){f:Fin 9→Space→ℝ}{u:Fin 9→ℝ}(h:∀k,HI (f k) (u k))(w:Space→Space→ℝ){b}(B:HI (fun x:Space×Space=>f i x.1*f j x.2*w x.1 x.2) b):HI (fun x:Cf 9=>(∏k,f k (x k))*w (x i) (x j)) (b*∏k,if k= i∨k=j then 1 else u k):=by
  obtain ⟨σ,rfl,rfl⟩:=ex2 n
  --> σ : Pm;  n : σ 0 ≠ σ 1;  B : HI (fun x => f (σ 0) x.1 * f (σ 1) x.2 * w x.1 x.2) b
  --> ⊢ HI (fun x => (∏ k, f k (x k)) * w (x (σ 0)) (x (σ 1))) (b * ∏ k, if k = σ 0 ∨ k = σ 1 then 1 else u k)
  refine ((pair0 (n:=7) (fun k=>h (σ k)) B).mp _ (pmp σ)).eq (fun x=>?_) ?_
  --> x : Fin 9 → Space
  --> ⊢ (∏ k, f (σ k) ((MeasurableEquiv.piCongrLeft (fun x => Space) σ).symm x k)) * w ((MeasurableEquiv.piCongrLeft (fun x => Space) σ).symm x 0) ((MeasurableEquiv.piCongrLeft (fun x => Space) σ).symm x 1) = …
  · rw [←Equiv.prod_comp σ fun k=>f k (x k)];/-> ⊢ … = (∏ i, f (σ i) (x (σ i))) * w (x (σ 0)) (x (σ 1)) -/ rfl
  --> ⊢ (b * ∏ k, if k = 0 ∨ k = 1 then 1 else u (σ k)) = b * ∏ k, if k = σ 0 ∨ k = σ 1 then 1 else u k
  · conv_rhs=>rw [←Equiv.prod_comp σ]
    --> ⊢ (b * ∏ k, if k = 0 ∨ k = 1 then 1 else u (σ k)) = b * ∏ i, if σ i = σ 0 ∨ σ i = σ 1 then 1 else u (σ i)
    simp only [σ.injective.eq_iff]
lemma hsq {I:Type}[Fintype I](c:I→ℝ){n}(w:Fin n→Cf 9→ℝ)(f:Fin n→I→Cf 9→ℝ){M:I→I→ℝ}(h:∀s t,HI (fun x=>∑i,w i x*(f i s x*f i t x)) (M s t)):HI (fun x=>∑i,w i x*(∑s,c s*f i s x)^2) (∑s,∑t,c s*c t*M s t):=
  (HI.su fun s=>HI.su fun t=>(h s t).cm _).eq (fun x=>by simp only [sq,sum_mul_sum];simp only [mul_sum];rw [rot];sc;ring) rfl
lemma apsg (C:Cg c)(φ:Ob→Space→ℝ)(S:∀p,ContDiff ℝ (⊤:ℕ∞) (φ p))(O:∀p q,HI (fun x=>φ p x*φ q x) (de p q)):∃f:Cf 9→ℝ,ContDiff ℝ (⊤:ℕ∞) f∧Pauli 5 f∧
 (∀(V:Space→ℝ)(h:Ob→Ob→ℝ),(∀p q,HI (fun x=>V x*(φ p x*φ q x)) (h p q))→HI (fun x=>∑i,V (x i)*f x^2) (NN*E1 c h))∧
 (∀k (h:Ob→Ob→ℝ),(∀p q,HI (fun x=>pd k (φ p) x*pd k (φ q) x) (h p q))→HI (fun x=>∑i,dd i k f x^2) (NN*E1 c h))∧
 ∀B:Ob→Ob→Ob→Ob→ℝ,(∀p q r s,HI (fun x:Space×Space=>φ p x.1*φ q x.1*(φ r x.2*φ s x.2)*(1/‖x.1-x.2‖)) (B p q r s))→HI (fun x=>(∑i,∑j,1/‖x i-x j‖)*f x^2) (NN*EE c B):=by
  have sm:ContDiff ℝ (⊤:ℕ∞) fun x:Cf 9=>∑s,co c s*∏i,φ (tu s i) (x i):=ContDiff.sum fun s _=>contDiff_const.mul (contDiff_prod fun i _=>(S _).comp (contDiff_apply ℝ Space i))
  refine ⟨_,sm,fun i j n e x=>?_,fun V h H=>?_,fun k h H=>?_,fun B H=>?_⟩
  --> i j : Fin 9;  n : i ≠ j;  e : ↑i < 5 ↔ ↑j < 5;  x : Fin 9 → Space
  --> ⊢ (fun x => ∑ s, co c s * ∏ i, φ (tu s i) (x i)) (x ∘ ⇑(Equiv.swap i j)) = -(fun x => ∑ s, co c s * ∏ i, φ (tu s i) (x i)) x
  · simp only [Fintype.sum_prod_type,←sum_neg_distrib];refine sum_congr rfl fun a _=>?_
    --> a : Fin 5 → Fin 9;  x✝ : a ∈ univ
    --> ⊢ ∑ y, co c (a, y) * ∏ i_1, φ (tu (a, y) i_1) ((x ∘ ⇑(Equiv.swap i j)) i_1) = ∑ x_1, -(co c (a, x_1) * ∏ i, φ (tu (a, x_1) i) (x i))
    rw [←Equiv.sum_comp (Equiv.mulRight (Equiv.swap i j))];refine sum_congr rfl fun σ _=>?_
    --> σ : Equiv.Perm (Fin 9);  x✝ : σ ∈ univ
    --> ⊢ co c (a, (Equiv.mulRight (Equiv.swap i j)) σ) * ∏ i_1, φ (tu (a, (Equiv.mulRight (Equiv.swap i j)) σ) i_1) ((x ∘ ⇑(Equiv.swap i j)) i_1) = -(co c (a, σ) * ∏ i, φ (tu (a, σ) i) (x i))
    have:=(Sgm (Equiv.swap i j) σ).2;rw [Sgs n,de,if_pos (by omega)] at this
    --> this : -1 * Sg (σ * Equiv.swap i j) = (-1) ^ 2 * Sg σ
    have:Sg (σ*Equiv.swap i j)= -Sg σ:=by linarith
    rw [←Equiv.prod_comp (Equiv.swap i j)];/-> ⊢ … * ∏ i_1, φ (tu … ((Equiv.swap i j) i_1)) ((x ∘ ⇑(Equiv.swap i j)) ((Equiv.swap i j) i_1)) = … -/ simp [co,tu,this]
  --> V : Space → ℝ;  h : Ob → Ob → ℝ;  H : ∀ (p q : Ob), HI (fun x => V x * (φ p x * φ q x)) (h p q)
  --> ⊢ HI (fun x => ∑ i, V (x i) * (∑ s, co c s * ∏ i, φ (tu s i) (x i)) ^ 2) (NN * E1 c h)
  · rw [←C.one];refine hsq (co c) (fun i x=>V (x i)) (fun _ s x=>∏i,φ (tu s i) (x i)) fun s t=>HI.su fun i=>?_
    --> s t : Ix;  i : Fin 9
    --> ⊢ HI (fun x => V (x i) * ((∏ i, φ (tu s i) (x i)) * ∏ i, φ (tu t i) (x i))) (∏ k, if k = i then h (tu s k) (tu t k) else de (tu s k) (tu t k))
    refine (HI.pi (f:=fun k x=>(if k= i then V x else 1)*(φ (tu s k) x*φ (tu t k) x)) fun k=>?_).eq (fun x=>by simp only [prod_mul_distrib,Fintype.prod_ite_eq']) rfl
    --> k : Fin 9
    --> ⊢ HI (fun x => (if k = i then V x else 1) * (φ (tu s k) x * φ (tu t k) x)) (if k = i then h (tu s k) (tu t k) else de (tu s k) (tu t k))
    split_ifs;exact H _ _;/-> h✝ : ¬k = i  ⊢ HI (fun x => 1 * (φ (tu s k) x * φ (tu t k) x)) (de (tu s k) (tu t k)) -/ simpa using O _ _
  --> k : Fin 3;  h : Ob → Ob → ℝ;  H : ∀ (p q : Ob), HI (fun x => pd k (φ p) x * pd k (φ q) x) (h p q)
  --> ⊢ HI (fun x => ∑ i, dd i k (fun x => ∑ s, co c s * ∏ i, φ (tu s i) (x i)) x ^ 2) (NN * E1 c h)
  · rw [←C.one];refine (hsq (co c) (fun _ _=>1) (fun i s x=>∏j,if j= i then pd k (φ (tu s j)) (x j) else φ (tu s j) (x j)) (M:=fun s t=>M1 h (tu s) (tu t)) fun s t=>HI.su fun i=>?_).eq (fun x=>sum_congr rfl fun i _=>?_) rfl
    --> s t : Ix;  i : Fin 9
    --> ⊢ HI (fun x => 1 * ((∏ j, if j = i then pd k (φ (tu s j)) (x j) else φ (tu s j) (x j)) * ∏ j, if j = i then pd k (φ (tu t j)) (x j) else φ (tu t j) (x j))) (∏ k, if k = i then h (tu s k) (tu t k) else de (tu s k) (tu t k))
    · refine (HI.pi (f:=fun j x=>(if j= i then pd k (φ (tu s j)) x else φ (tu s j) x)*(if j= i then pd k (φ (tu t j)) x else φ (tu t j) x)) fun k=>?_).eq (fun x=>by simp only [prod_mul_distrib,one_mul]) rfl
      --> H : ∀ (p q : Ob), HI (fun x => pd k✝ (φ p) x * pd k✝ (φ q) x) (h p q);  k : Fin 9
      --> ⊢ HI (fun x => (if k = i then pd k✝ (φ (tu s k)) x else φ (tu s k) x) * if k = i then pd k✝ (φ (tu t k)) x else φ (tu t k) x) (if k = i then h (tu s k) (tu t k) else de (tu s k) (tu t k))
      split_ifs;exact H _ _;/-> h✝ : ¬k = i  ⊢ HI (fun x => φ (tu s k) x * φ (tu t k) x) (de (tu s k) (tu t k)) -/ exact O _ _
    --> x : Cf 9;  i : Fin 9;  x✝ : i ∈ univ
    --> ⊢ 1 * (∑ s, co c s * ∏ j, if j = i then pd k (φ (tu s j)) (x j) else φ (tu s j) (x j)) ^ 2 = …
    rw [one_mul];refine congrArg (·^2) (linee (sm.differentiable (by simp)) (HasDerivAt.fun_sum fun s _=>HasDerivAt.const_mul _ ?_)).symm
    --> s : Ix;  x✝ : s ∈ univ
    --> ⊢ HasDerivAt (fun t => ∏ i_1, φ (tu s i_1) ((x + t • Pi.single i (ee k)) i_1)) (∏ j, …) 0
    have:=(lined ((S (tu s i)).differentiable (by simp)) (x i) (ee k) 0).mul_const (∏j,if j= i then 1 else φ (tu s j) (x j))
    --> this : HasDerivAt (fun y => φ (tu s i) (x i + y • ee k) * ∏ j, if j = i then 1 else φ (tu s j) (x j)) ((fderiv ℝ (φ (tu s i)) (x i + 0 • ee k)) (ee k) * ∏ j, if j = i then 1 else φ (tu s j) (x j)) 0
    refine (this.congr_deriv ?_).congr_of_eventuallyEq (.of_forall fun t=>?_)
    --> ⊢ ((fderiv ℝ (φ (tu s i)) (x i + 0 • ee k)) (ee k) * ∏ j, if j = i then 1 else φ (tu s j) (x j)) = ∏ j, …
    · symm;rw [pex i];/-> ⊢ ((if i = i then pd k (φ (tu s i)) (x i) else φ (tu s i) (x i)) * ∏ k_1, if k_1 = i then 1 else if k_1 = i then pd k (φ (tu s k_1)) (x k_1) else φ (tu s k_1) (x k_1)) = … * … -/ simp +contextual [pd]
    --> t : ℝ  ⊢ … t = (fun y => φ (tu s i) (x i + y • ee k) * ∏ j, if j = i then 1 else φ (tu s j) (x j)) t
    · dsimp only;rw [pex i];/-> ⊢ (φ (tu s i) ((x + t • Pi.single i (ee k)) i) * ∏ k_1, if k_1 = i then 1 else φ (tu s k_1) ((x + t • Pi.single i (ee k)) k_1)) = φ (tu s i) (x i + t • ee k) * … -/ simp +contextual
  --> B : Ob → Ob → Ob → Ob → ℝ
  --> H : ∀ (p q r s : Ob), HI (fun x => φ p x.1 * φ q x.1 * (φ r x.2 * φ s x.2) * (1 / ‖x.1 - x.2‖)) (B p q r s)
  --> ⊢ HI (fun x => (∑ i, ∑ j, 1 / ‖x i - x j‖) * (∑ s, co c s * ∏ i, φ (tu s i) (x i)) ^ 2) (NN * EE c B)
  · rw [←C.two];refine (hsq (co c) (fun (_:Fin 1) x=>∑i,∑j,1/‖x i-x j‖) (fun _ s x=>∏i,φ (tu s i) (x i)) (M:=fun s t=>M2 B (tu s) (tu t)) fun s t=>?_).eq (fun x=>Fin.sum_univ_one _) rfl
    --> s t : Ix
    --> ⊢ HI (fun x => ∑ i, (∑ i, ∑ j, 1 / ‖x i - x j‖) * ((∏ i, φ (tu s i) (x i)) * ∏ i, φ (tu t i) (x i))) (M2 B (tu s) (tu t))
    simp only [Fin.sum_univ_one,sum_mul];refine HI.su fun i=>HI.su fun j=>?_
    --> i j : Fin 9
    --> ⊢ HI (fun x => 1 / ‖x i - x j‖ * …) (if i = j then 0 else B (tu s i) (tu t i) (tu s j) (tu t j) * ∏ k, if k = i ∨ k = j then 1 else de (tu s k) (tu t k))
    split_ifs with n
    --> n : i = j  ⊢ HI (fun x => 1 / ‖x i - x j‖ * ((∏ i, φ (tu s i) (x i)) * ∏ i, φ (tu t i) (x i))) 0
    · simp [n,HI]
    --> n : ¬i = j
    --> ⊢ HI (fun x => 1 / ‖x i - x j‖ * ((∏ i, φ (tu s i) (x i)) * ∏ i, φ (tu t i) (x i))) (B (tu s i) (tu t i) (tu s j) (tu t j) * ∏ k, if k = i ∨ k = j then 1 else de (tu s k) (tu t k))
    · exact (pair1 n (fun k=>O (tu s k) (tu t k)) (fun x y=>1/‖x-y‖) (H _ _ _ _)).eq (fun x=>by rw [prod_mul_distrib,mul_comm]) rfl
end P
end

noncomputable section
open MeasureTheory Real Finset Filter Topology
namespace P
set_option maxHeartbeats 250000
set_option maxRecDepth 10000
open Numerics
lemma grid (g:ℕ→ℝ)(r:ℝ)(n:ℕ)(a:g 0≤ r)(b:r<g n):∃k<n,g k≤ r∧r≤g (k+1):=by
  induction n with
  |zero=>linarith
  |succ n ih=>
    by_cases h:r<g n
    · obtain ⟨k,l,m⟩:= ih h;exact ⟨k,by omega,m⟩
    · exact ⟨n,by omega,not_lt.1 h,b.le⟩
lemma tang {a d b:ℝ}(h:a-d≤b):exp a*(1-d)≤exp b:=by
  refine le_trans ?_ (exp_le_exp.2 h);rw [sub_eq_add_neg a,exp_add];gcongr;/-> ⊢ 1 - d ≤ rexp (-d) -/ linarith [add_one_le_exp (-d)]
lemma emo {e a b:ℝ}(h:0≤e)(k:a≤b):exp (-e*b)≤exp (-e*a):=exp_le_exp.2 (by nlinarith)
lemma nuc (H:Facts){m}(M:m<3){r:ℝ}(R:0< r):nZ m/r≤nG (no m) (nn m) r 0+nZ m*nW r 0+eta m+nP m/r^2:=by
  obtain ⟨e0,e1,u⟩:=H.n1 m M
  --> e0 : 0 ≤ eta m;  e1 : nZ m ≤ eta m * rn 62000
  --> u : ∀ t < nn m, 0 ≤ uc (no m + t) ∧ 0 ≤ ue (no m + t) ∧ uz (no m + t) = nz m
  have Z:0<nZ m:=by unfold nZ;/-> ⊢ 0 < ↑(if m = 1 then 1 else 4) -/ split_ifs <;> norm_num
  have p:nZ m*0.0000001≤nP m:=by unfold nZ nP;/-> ⊢ ↑(if m = 1 then 1 else 4) * 1e-7 ≤ if m = 1 then 34e-7 else 28e-7 -/ split_ifs <;> norm_num
  have p0:0<nP m:=by linarith
  have w (t)(h:t∈range 10):=H.w (2+t) (by simp at h;/-> t : ℕ;  h : t < 10  ⊢ 2 + t < 12 -/ omega)
  --> w : ∀ t ∈ range 10, 0 < we (2 + t) ∧ 0 ≤ wc (2 + t)
  have g0:0≤nG (no m) (nn m) r 0:= sum_nonneg fun t h=>mul_nonneg (u t (mem_range.1 h)).1 (by simp [exp_nonneg])
  have w0:0≤nZ m*nW r 0:= mul_nonneg Z.le (sum_nonneg fun t h=>mul_nonneg (w t h).2 (by simp [exp_nonneg]))
  have p1:0≤nP m/r^2:=by positivity
  rcases lt_or_ge r (rn 0) with a|a
  --> a : r < rn 0
  · have:nZ m/r≤nP m/r^2:=by
      rw [div_le_div_iff₀ R (by positivity)];norm_num [rn] at a
      --> a : r < 1 / 10000000  ⊢ nZ m * r ^ 2 ≤ nP m * r
      have:nZ m*r≤nP m:=by nlinarith
      nlinarith
    linarith
  --> a : rn 0 ≤ r
  rcases le_or_gt (rn 62000) r with b|b
  --> b : rn 62000 ≤ r
  · have:nZ m/r≤eta m:=by rw [div_le_iff₀ R];/-> ⊢ nZ m ≤ eta m * r -/ nlinarith
    linarith
  --> b : r < rn 62000
  obtain ⟨k,K,l,h⟩:=grid rn r _ a b
  --> k : ℕ;  K : k < 62000;  l : rn k ≤ r;  h : r ≤ rn (k + 1)
  have x:=H.n2 m M k K 0 (by simp);have y:=H.n2 m M k K 1 (by simp)
  --> x : 0 ≤ nL (no m) (nn m) (nZ m) (nP m) (eta m) (rn k) (rn (k + 1)) (rn (k + 0))
  --> y : 0 ≤ nL (no m) (nn m) (nZ m) (nP m) (eta m) (rn k) (rn (k + 1)) (rn (k + 1))
  have A:0< rn k:=by unfold rn;/-> ⊢ 0 < 1e-7 * rexp (↑k * 5e-4) -/ positivity
  rw [add_zero] at x
  --> x : 0 ≤ nL (no m) (nn m) (nZ m) (nP m) (eta m) (rn k) (rn (k + 1)) (rn k)
  generalize rn k=a at x y A l;generalize rn (k+1)=b at x y h
  --> a : ℝ;  A : 0 < a;  l : a ≤ r;  b : ℝ;  x : 0 ≤ nL (no m) (nn m) (nZ m) (nP m) (eta m) a b a
  --> y : 0 ≤ nL (no m) (nn m) (nZ m) (nP m) (eta m) a b b;  h : r ≤ b
  have li (n)(c v e:ℕ→ℝ):∃A B:ℝ,∀d,∑t∈range n,c t*(v t*(1-e t*d))=A-B*d:=⟨∑t∈range n,c t*v t,∑t∈range n,c t*v t*e t,fun d=>by rw [sum_mul,←sum_sub_distrib];/-> n : ℕ;  c v e : ℕ → ℝ;  d : ℝ  ⊢ ∑ t ∈ range n, c t * (v t * (1 - e t * d)) = ∑ x ∈ range n, (c x * v x - c x * v x * e x * d) -/ exact sum_congr rfl fun _ _=>by ring⟩
  obtain ⟨A1,B1,h1⟩:∃A B:ℝ,∀d,nG (no m) (nn m) a d=A-B*d:=li ..
  obtain ⟨A2,B2,h2⟩:∃A B:ℝ,∀d,nW a d=A-B*d:=li ..
  obtain ⟨S,hS⟩:∃S,∀r,nL (no m) (nn m) (nZ m) (nP m) (eta m) a b r=nL (no m) (nn m) (nZ m) (nP m) (eta m) a b a+S*(r-a):=⟨-(B1+nZ m*B2)*(a+b)-2*nP m/a^3+nZ m/(a*b),fun r=>by simp only [nL,h1,h2];ring⟩
  have z:0≤nL (no m) (nn m) (nZ m) (nP m) (eta m) a b r:=by
    rw [hS] at y ⊢;/-> y : 0 ≤ nL (no m) (nn m) (nZ m) (nP m) (eta m) a b a + S * (b - a)  ⊢ 0 ≤ nL (no m) (nn m) (nZ m) (nP m) (eta m) a b a + S * (r - a) -/ rcases le_total 0 S with s|s <;> nlinarith only [s,x,y,l,h]
  have d:r^2≤a^2+(a+b)*(r-a):=by nlinarith only [l,h]
  have i1:nG (no m) (nn m) a ((a+b)*(r-a))≤nG (no m) (nn m) r 0:= sum_le_sum fun t h=>mul_le_mul_of_nonneg_left (by rw [mul_zero,sub_zero,mul_one];apply tang;nlinarith only [d,(u t (mem_range.1 h)).2.1]) (u t (mem_range.1 h)).1
  have i2:nW a ((a+b)*(r-a))≤nW r 0:= sum_le_sum fun t h=>mul_le_mul_of_nonneg_left (by rw [mul_zero,sub_zero,mul_one];apply tang;nlinarith only [d,(w t h).1]) (w t h).2
  have i3:(3*a-2*r)/a^3≤1/r^2:=by
    rw [div_le_div_iff₀ (by positivity) (by positivity)];/-> ⊢ (3 * a - 2 * r) * r ^ 2 ≤ 1 * a ^ 3 -/ linarith [show 0≤(r-a)^2*(a+2*r) by positivity]
  have i4:1/r≤(a+b-r)/(a*b):=by rw [div_le_div_iff₀ R (mul_pos A (R.trans_le h))];/-> ⊢ 1 * (a * b) ≤ (a + b - r) * r -/ linarith
  unfold nL at z;/-> z : 0 ≤ nG (no m) (nn m) a ((a + b) * (r - a)) + nZ m * nW a ((a + b) * (r - a)) + eta m + nP m * ((3 * a - 2 * r) / a ^ 3) - nZ m * ((a + b - r) / (a * b)) -/ linear_combination z+i1+nZ m*i2+nP m*i3+nZ m*i4
def qq (s:ℝ):=∑t∈range 9,qc t*exp (-qe t*s)
lemma qlo (H:Facts){a b s:ℝ}(l:a≤ s)(h:s≤b):ql a (b-a)≤qq s:=by
  have:∑t∈range 9,exp (-qe t*a)*(qc t-|qc t| *(qe t*(b-a))^2)-(∑t∈range 9,qc t*qe t*exp (-qe t*a))*(s-a)≤qq s:=by
    rw [sum_mul,←sum_sub_distrib];refine sum_le_sum fun t T=>?_
    --> t : ℕ;  T : t ∈ range 9  ⊢ … - qc t * qe t * rexp (-qe t * a) * (s - a) ≤ qc t * rexp (-qe t * s)
    have e:=H.qe t (mem_range.1 T)
    --> e : 0 ≤ qe t
    have k (x y c:ℝ)(p:0≤x)(q:x≤y):c-|c| *y^2-c*x≤c*exp (-x):=by
      have u:=add_one_le_exp (-x)
      --> u : -x + 1 ≤ rexp (-x)
      have v:=tang (a:= -x) (d:= -x) (b:=0) (by simp);rw [exp_zero] at v
      --> v : rexp (-x) * (1 - -x) ≤ 1
      have:exp (-x)≤1-x+x^2:=by by_contra! o;/-> o : 1 - x + x ^ 2 < rexp (-x)  ⊢ False -/ nlinarith [pow_nonneg p 3]
      have:exp (-x)≤1-x+y^2:=by nlinarith
      nlinarith [abs_nonneg c,neg_abs_le c]
    rw [show -qe t*s= -qe t*a+ -(qe t*(s-a)) by ring,exp_add]
    --> ⊢ … ≤ qc t * (rexp (-qe t * a) * rexp (-(qe t * (s - a))))
    linear_combination exp (-qe t*a)*k (qe t*(s-a)) (qe t*(b-a)) (qc t) (by nlinarith) (by nlinarith)
  refine le_trans (sub_le_sub_left (mul_le_mul (le_abs_self _) (by linarith) (by linarith) (abs_nonneg _)) _) this
lemma qok (H:Facts){r:ℝ}(R:0< r):0<qq (r^2)∧1≤qq (r^2)*(1/r-ww (r^2)+cc):=by
  have wm {a b}(h:a≤b):ww b≤ww a:= sum_le_sum fun t T=>mul_le_mul_of_nonneg_left (emo (H.w t (mem_range.1 T)).1.le h) (H.w t (mem_range.1 T)).2
  have k {q w Q W:ℝ}(h:0<qk q w)(a:q≤Q)(b:w≤W):0<Q∧1≤Q*W:=by
    obtain ⟨x,y⟩:=lt_min_iff.1 h
    --> x : 0 < q;  y : 0 < q * w - 1
    have:0<w:=by nlinarith
    constructor <;> nlinarith
  have p (k):0≤ rq k:= mul_nonneg (by norm_num) (sub_nonneg.2 (one_le_exp (by positivity)))
  rcases le_or_gt (rq 1400000) r with b|b
  --> b : rq 1400000 ≤ r
  · have s:= pow_le_pow_left₀ (p _) b 2
    --> s : rq 1400000 ^ 2 ≤ r ^ 2
    refine k H.q2 (sum_le_sum fun t T=>?_) (by linarith [wm s,one_div_pos.2 R])
    --> t : ℕ;  T : t ∈ range 9
    --> ⊢ (if qe t = 0 then qc t else -|qc t| * rexp (-qe t * rq 1400000 ^ 2)) ≤ qc t * rexp (-qe t * r ^ 2)
    split_ifs with e;/-> e : qe t = 0  ⊢ qc t ≤ qc t * rexp (-qe t * r ^ 2) -/ simp [e]
    --> e : ¬qe t = 0  ⊢ -|qc t| * rexp (-qe t * rq 1400000 ^ 2) ≤ qc t * rexp (-qe t * r ^ 2)
    nlinarith only [emo (H.qe t (mem_range.1 T)) s,abs_nonneg (qc t),neg_abs_le (qc t),exp_pos (-qe t*r^2)]
  --> b : r < rq 1400000
  obtain ⟨j,K,l,h⟩:=grid rq r _ (by simp [rq,R.le]) b
  --> j : ℕ;  K : j < 1400000;  l : rq j ≤ r;  h : r ≤ rq (j + 1)
  have s:= pow_le_pow_left₀ (p _) l 2
  --> s : rq j ^ 2 ≤ r ^ 2
  exact k (H.q1 j K) (qlo H s (pow_le_pow_left₀ R.le h 2)) (by linarith [wm s,one_div_le_one_div_of_le R h])
lemma hok (H:Facts){r:ℝ}(R:0≤ r):hG (r^2)≤1/(r+1):=by
  have p (k):0≤ rh k:= sub_nonneg.2 (one_le_exp (by positivity))
  have m {k}(h:rh k≤ r):hG (r^2)≤hG (rh k^2):= sum_le_sum fun t T=>by
    --> k : ℕ;  h : rh k ≤ r;  t : ℕ;  T : t ∈ range 40
    --> ⊢ hc t * rexp (-he t * r ^ 2) ≤ hc t * rexp (-he t * rh k ^ 2)
    obtain ⟨a,b|b⟩:=H.h1.1 t (mem_range.1 T);/-> a : 0 ≤ he t;  b : he t = 0 -/ simp [b]
    --> a : 0 ≤ he t;  b : 0 ≤ hc t
    exact mul_le_mul_of_nonneg_left (emo a (pow_le_pow_left₀ (p _) h 2)) b
  rcases le_or_gt (rh 1500000) r with b|b
  --> b : rh 1500000 ≤ r
  · exact ((m b).trans H.h1.2).trans (by positivity)
  --> b : r < rh 1500000
  obtain ⟨j,K,l,h⟩:=grid rh r _ (by simp [rh,R]) b
  --> j : ℕ;  K : j < 1500000;  l : rh j ≤ r;  h : r ≤ rh (j + 1)
  exact ((m l).trans (H.h2 j K)).trans (by gcongr)
lemma exs {t s:ℝ}(h:|t|≤ s):exp t-t≤exp s-s:=by
  have a:=tang (a:=|t|) (d:=|t|-s) (b:= s) (by simp)
  have b:exp t-t≤exp |t|-|t|:=by
    rcases le_total 0 t with p|p;rw [abs_of_nonneg p]
    have:= sinh_le_self_iff.2 p;rw [sinh_eq] at this;rw [abs_of_nonpos p];linarith
  nlinarith [one_le_exp (abs_nonneg t)]
def G3 (w:ℕ)(x y z:ℝ):=xk w+∑t∈range (xn w),xc w t*exp (-xe t*((x-xx t)^2+(y-xy t)^2+(z-xz t)^2))
lemma xnl {w t}(h:t∈range (xn w)):t<493:=by rw [mem_range,xn] at h;/-> h : t < if w = 0 then 402 else 493 -/ split_ifs at h <;> omega
lemma boxk (H:Facts)(w){x y z h X Y Z:ℝ}(a:|X-x|≤h)(b:|Y-y|≤h)(c:|Z-z|≤h):Numerics.box w x y z h≤G3 w X Y Z:=by
  unfold Numerics.box G3;extract_lets s v
  --> s v : ℕ → ℝ
  --> ⊢ (xk w + ∑ t ∈ range (xn w), if s t < th then v t * tay (xc w t) (xe t) (s t) h else crude (xc w t) (xe t) (x - xx t) (y - xy t) (z - xz t) h) - 2 * h * (|∑ t ∈ range (xn w), v t * xe t * (x - xx t)| + |∑ t ∈ range (xn w), v t * xe t * (y - xy t)| + |∑ t ∈ range (xn w), v t * xe t * (z - xz t)|) ≤ xk w + ∑ t ∈ range (xn w), xc w t * rexp (-xe t * ((X - xx t) ^ 2 + (Y - xy t) ^ 2 + (Z - xz t) ^ 2))
  have m {d:ℝ}(a:|d|≤h)(u:ℝ):-(h*|u|)≤d*u∧d*u≤h*|u|:=abs_le.1 (by rw [abs_mul];/-> d : ℝ;  a : |d| ≤ h;  u : ℝ  ⊢ |d| * |u| ≤ h * |u| -/ gcongr)
  have q {d:ℝ}(a:|d|≤h):d^2≤h^2:= sq_le_sq' (abs_le.1 a).1 (abs_le.1 a).2
  have n {X x:ℝ}(a:|X-x|≤h)(u:ℝ):(max (|x-u|-h) 0)^2≤(X-u)^2:=by
    rw [←sq_abs (X-u)];/-> ⊢ max (|x - u| - h) 0 ^ 2 ≤ |X - u| ^ 2 -/ exact pow_le_pow_left₀ (le_max_right ..) (max_le (by linarith [abs_sub_le x X u,abs_sub_comm x X]) (abs_nonneg _)) 2
  have:∑t∈range (xn w),((if s t<th then v t*tay (xc w t) (xe t) (s t) h else crude (xc w t) (xe t) (x-xx t) (y-xy t) (z-xz t) h)-2*((X-x)*(v t*xe t*(x-xx t))+(Y-y)*(v t*xe t*(y-xy t))+(Z-z)*(v t*xe t*(z-xz t))))≤∑t∈range (xn w),xc w t*exp (-xe t*((X-xx t)^2+(Y-xy t)^2+(Z-xz t)^2)):=by
    refine sum_le_sum fun t T=>?_
    --> t : ℕ;  T : t ∈ range (xn w)
    --> ⊢ (if s t < th then v t * tay (xc w t) (xe t) (s t) h else crude (xc w t) (xe t) (x - xx t) (y - xy t) (z - xz t) h) - 2 * ((X - x) * (v t * xe t * (x - xx t)) + (Y - y) * (v t * xe t * (y - xy t)) + (Z - z) * (v t * xe t * (z - xz t))) ≤ xc w t * rexp (-xe t * ((X - xx t) ^ 2 + (Y - xy t) ^ 2 + (Z - xz t) ^ 2))
    have e:=(H.x1 t (xnl T)).1
    --> e : 0 < xe t
    by_cases S:s t<th <;> simp only [v,S,if_true,if_false]
    --> S : s t < th  ⊢ (long)
    · set u:= -2*xe t*((X-x)*(x-xx t)+(Y-y)*(y-xy t)+(Z-z)*(z-xz t)) with U
      set o:= -xe t*((x-xx t)^2+(y-xy t)^2+(z-xz t)^2) with O
      --> ⊢ xc w t * rexp o * tay (xc w t) (xe t) (s t) h - 2 * ((X - x) * (xc w t * rexp o * xe t * (x - xx t)) + (Y - y) * (xc w t * rexp o * xe t * (y - xy t)) + (Z - z) * (xc w t * rexp o * xe t * (z - xz t))) ≤ …
      refine le_trans (b:=xc w t*(exp o*(tay (xc w t) (xe t) (s t) h+u))) (le_of_eq (by rw [U];ring)) ?_
      --> ⊢ xc w t * (rexp o * (tay (xc w t) (xe t) (s t) h + u)) ≤ …
      unfold tay;split_ifs with C
      --> C : 0 ≤ xc w t  ⊢ xc w t * (rexp o * (1 - 3 * xe t * h ^ 2 + u)) ≤ …
      · refine mul_le_mul_of_nonneg_left ?_ C;rw [sub_add];apply tang;rw [U,O];/-> ⊢ -xe t * ((x - xx t) ^ 2 + (y - xy t) ^ 2 + (z - xz t) ^ 2) - (3 * xe t * h ^ 2 - -2 * xe t * ((X - x) * (x - xx t) + (Y - y) * (y - xy t) + (Z - z) * (z - xz t))) ≤ -xe t * … -/ linear_combination xe t*(q a+q b+q c)
      --> C : ¬0 ≤ xc w t  ⊢ xc w t * (rexp o * (rexp (2 * s t) - 2 * s t + u)) ≤ …
      refine mul_le_mul_of_nonpos_left ?_ (not_le.1 C).le
      --> ⊢ rexp (-xe t * ((X - xx t) ^ 2 + (Y - xy t) ^ 2 + (Z - xz t) ^ 2)) ≤ rexp o * (rexp (2 * s t) - 2 * s t + u)
      have:|u|≤2*s t:=by
        simp only [U,s,abs_le];constructor
        --> ⊢ -(2 * (xe t * h * (|x - xx t| + |y - xy t| + |z - xz t|))) ≤ -2 * xe t * ((X - x) * (x - xx t) + (Y - y) * (y - xy t) + (Z - z) * (z - xz t))
        · linear_combination 2*xe t*((m a (x-xx t)).2+(m b (y-xy t)).2+(m c (z-xz t)).2)
        --> ⊢ -2 * xe t * ((X - x) * (x - xx t) + (Y - y) * (y - xy t) + (Z - z) * (z - xz t)) ≤ 2 * (xe t * h * (|x - xx t| + |y - xy t| + |z - xz t|))
        · linear_combination 2*xe t*((m a (x-xx t)).1+(m b (y-xy t)).1+(m c (z-xz t)).1)
      refine le_trans (b:=exp o*exp u) ?_ (by linear_combination exp o*exs this)
      --> ⊢ rexp (-xe t * ((X - xx t) ^ 2 + (Y - xy t) ^ 2 + (Z - xz t) ^ 2)) ≤ rexp o * rexp u
      rw [←exp_add,exp_le_exp,U,O];/-> ⊢ -xe t * … ≤ -xe t * ((x - xx t) ^ 2 + (y - xy t) ^ 2 + (z - xz t) ^ 2) + -2 * xe t * ((X - x) * (x - xx t) + (Y - y) * (y - xy t) + (Z - z) * (z - xz t)) -/ linear_combination xe t*(sq_nonneg (X-x)+sq_nonneg (Y-y)+sq_nonneg (Z-z))
    --> S : ¬s t < th
    --> ⊢ … - 2 * ((X - x) * (0 * xe t * (x - xx t)) + (Y - y) * (0 * xe t * (y - xy t)) + (Z - z) * (0 * xe t * (z - xz t))) ≤ …
    · simp only [zero_mul,mul_zero,add_zero,sub_zero,crude];split_ifs with C;/-> C : 0 ≤ xc w t  ⊢ 0 ≤ xc w t * rexp (-xe t * ((X - xx t) ^ 2 + (Y - xy t) ^ 2 + (Z - xz t) ^ 2)) -/ positivity
      --> C : ¬0 ≤ xc w t
      --> ⊢ xc w t * eup (xe t * (max (|x - xx t| - h) 0 ^ 2 + max (|y - xy t| - h) 0 ^ 2 + max (|z - xz t| - h) 0 ^ 2)) ≤ …
      refine mul_le_mul_of_nonpos_left ((emo e.le (add_le_add (add_le_add (n a _) (n b _)) (n c _))).trans ?_) (not_le.1 C).le
      --> ⊢ rexp (-xe t * …) ≤ eup (xe t * (max (|x - xx t| - h) 0 ^ 2 + max (|y - xy t| - h) 0 ^ 2 + max (|z - xz t| - h) 0 ^ 2))
      unfold eup Numerics.em;/-> ⊢ … ≤ if 30 < xe t * … then rexp (-30) else rexp (-(xe t * (max (|x - xx t| - h) 0 ^ 2 + max (|y - xy t| - h) 0 ^ 2 + max (|z - xz t| - h) 0 ^ 2))) -/ split_ifs with k <;> apply exp_le_exp.2 <;> linarith
  simp only [sum_sub_distrib,←mul_sum,sum_add_distrib] at this
  --> this : (∑ x_1 ∈ range (xn w), if s x_1 < th then v x_1 * tay (xc w x_1) (xe x_1) (s x_1) h else crude (xc w x_1) (xe x_1) (x - xx x_1) (y - xy x_1) (z - xz x_1) h) - 2 * ((X - x) * ∑ i ∈ range (xn w), v i * xe i * (x - xx i) + (Y - y) * ∑ i ∈ range (xn w), v i * xe i * (y - xy i) + (Z - z) * ∑ i ∈ range (xn w), v i * xe i * (z - xz i)) ≤ …
  linear_combination this+2*((m a (∑t∈range (xn w),v t*xe t*(x-xx t))).2+(m b (∑t∈range (xn w),v t*xe t*(y-xy t))).2+(m c (∑t∈range (xn w),v t*xe t*(z-xz t))).2)
lemma badk (H:Facts)(w d){x y z h X Y Z:ℝ}(B:bad d w x y z h=0)(a:|X-x|≤h)(b:|Y-y|≤h)(c:|Z-z|≤h):0≤G3 w X Y Z:=by
  induction d generalizing x y z h with
  |zero=>rw [bad] at B;/-> B : (if 0 = 0 then 1 else if 0 < Numerics.box w x y z h then 0 else ∑ k ∈ range 8, bad (0 - 1) w (ch (k % 2) x h) (ch (k / 2 % 2) y h) (ch (k / 4) z h) (h / 2)) = 0 -/ simp at B
  |succ d ih=>
    --> ih : ∀ {x y z h : ℝ}, bad d w x y z h = 0 → |X - x| ≤ h → |Y - y| ≤ h → |Z - z| ≤ h → 0 ≤ G3 w X Y Z
    --> B : bad (d + 1) w x y z h = 0
    rw [bad,if_neg (by omega)] at B;split_ifs at B with p
    --> p : 0 < Numerics.box w x y z h;  B : 0 = 0
    · exact p.le.trans (boxk H w a b c)
    --> p : ¬0 < Numerics.box w x y z h
    --> B : ∑ k ∈ range 8, bad (d + 1 - 1) w (ch (k % 2) x h) (ch (k / 2 % 2) y h) (ch (k / 4) z h) (h / 2) = 0
    have k {X x:ℝ}(a:|X-x|≤h):∃i<2,|X-ch i x h|≤h/2:=by
      rw [abs_le] at a;rcases le_total X x with l|l
      --> a : -h ≤ X - x ∧ X - x ≤ h;  l : X ≤ x
      · refine ⟨0,by simp,?_⟩;rw [ch,if_pos rfl,abs_le];/-> ⊢ -(h / 2) ≤ X - (x - h / 2) ∧ X - (x - h / 2) ≤ h / 2 -/ constructor <;> linarith
      --> a : -h ≤ X - x ∧ X - x ≤ h;  l : x ≤ X
      · refine ⟨1,by simp,?_⟩;rw [ch,if_neg (by simp),abs_le];/-> ⊢ -(h / 2) ≤ X - (x + h / 2) ∧ X - (x + h / 2) ≤ h / 2 -/ constructor <;> linarith
    obtain ⟨i,_,a⟩:=k a;obtain ⟨j,_,b⟩:=k b;obtain ⟨l,_,c⟩:=k c
    --> i : ℕ;  left✝² : i < 2;  a : |X - ch i x h| ≤ h / 2;  j : ℕ;  left✝¹ : j < 2
    --> b : |Y - ch j y h| ≤ h / 2;  l : ℕ;  left✝ : l < 2;  c : |Z - ch l z h| ≤ h / 2
    have:= sum_eq_zero_iff.1 B (i+2*j+4*l) (mem_range.2 (by omega))
    --> this : bad (d + 1 - 1) w (ch ((i + 2 * j + 4 * l) % 2) x h) (ch ((i + 2 * j + 4 * l) / 2 % 2) y h) (ch ((i + 2 * j + 4 * l) / 4) z h) (h / 2) = 0
    rw [show (i+2*j+4*l)%2= i by omega,show (i+2*j+4*l)/2%2=j by omega,show (i+2*j+4*l)/4=l by omega] at this
    --> this : bad (d + 1 - 1) w (ch i x h) (ch j y h) (ch l z h) (h / 2) = 0
    exact ih this a b c
lemma g3k (H:Facts){w}(W:w<2)(x y z):0≤G3 w x y z:=by
  by_cases h:|x-0|≤256∧|y-0|≤256∧|z-0|≤256
  --> h : |x - 0| ≤ 256 ∧ |y - 0| ≤ 256 ∧ |z - 0| ≤ 256
  · exact badk H w 40 (H.x2 w W).2 h.1 h.2.1 h.2.2
  --> h : ¬(|x - 0| ≤ 256 ∧ |y - 0| ≤ 256 ∧ |z - 0| ≤ 256)
  refine le_trans ?_ (add_le_add (H.x2 w W).1 le_rfl);rw [←sum_add_distrib];refine sum_nonneg fun t T=>?_
  --> t : ℕ;  T : t ∈ range (xn w)
  --> ⊢ 0 ≤ |xc w t| * rexp (-xe t * ↑(240 ^ 2)) + xc w t * rexp (-xe t * ((x - xx t) ^ 2 + (y - xy t) ^ 2 + (z - xz t) ^ 2))
  obtain ⟨e,a,b,c⟩:=H.x1 t (xnl T)
  --> e : 0 < xe t;  a : |xx t| ≤ 16;  b : |xy t| ≤ 16;  c : |xz t| ≤ 16
  have k {x u:ℝ}(a:|u|≤16)(b:(x-u)^2≤240^2):|x-0|≤256:=by
    have:=abs_le_of_sq_le_sq' b (by norm_num);rw [abs_le] at a ⊢;/-> a : -16 ≤ u ∧ u ≤ 16;  this : -240 ≤ x - u ∧ x - u ≤ 240  ⊢ -256 ≤ x - 0 ∧ x - 0 ≤ 256 -/ constructor <;> linarith
  have:240^2≤(x-xx t)^2+(y-xy t)^2+(z-xz t)^2:=by
    by_contra! o;/-> o : (x - xx t) ^ 2 + (y - xy t) ^ 2 + (z - xz t) ^ 2 < 240 ^ 2  ⊢ False -/ refine h ⟨k a ?_,k b ?_,k c ?_⟩ <;> linarith [sq_nonneg (x-xx t),sq_nonneg (y-xy t),sq_nonneg (z-xz t)]
  simp only [Nat.cast_pow,Nat.cast_ofNat];/-> ⊢ 0 ≤ |xc w t| * rexp (-xe t * 240 ^ 2) + … -/ linarith [mul_le_mul_of_nonneg_left (emo e.le this) (abs_nonneg (xc w t)),mul_le_mul_of_nonneg_right (neg_abs_le (xc w t)) (exp_nonneg (-xe t*((x-xx t)^2+(y-xy t)^2+(z-xz t)^2)))]
end P
end

noncomputable section
open MeasureTheory Real Finset Filter Topology
namespace P
set_option maxHeartbeats 250000
set_option maxRecDepth 10000
open Numerics
macro "sr" i:ident h:ident:tactic=>`(tactic|(refine Finset.sum_congr rfl fun $i hh=>?_;have $h:ident:=Finset.mem_range.1 hh))
macro "sd":tactic=>`(tactic|repeat (with_reducible_and_instances refine Finset.sum_congr rfl fun _ _=>?_))
def bf (n:ℕ)(C D:ℕ→ℝ)(M:ℕ→ℕ→ℝ):=∑i∈range n,C i*∑j∈range n,D j*M i j
lemma bfc {n C D M N}(h:∀i<n,∀j<n,M i j=N i j):bf n C D M=bf n C D N:=by
  sr i I;refine congrArg _ ?_;sr j J;/-> i : ℕ;  hh✝¹ : i ∈ range n;  I : i < n;  j : ℕ;  hh✝ : j ∈ range n;  J : j < n  ⊢ D j * M i j = D j * N i j -/ rw [h i I j J]
lemma bft (n C D M):bf n C D M=bf n D C fun i j=>M j i:=by simp only [bf,mul_sum];rw [sum_comm];sc;ring
lemma bil {X:Type}[MeasureSpace X]{n M}(C D)(w:X→ℝ)(g h:ℕ→X→ℝ)(k:∀i<n,∀j<n,HI (fun x=>w x*(g i x*h j x)) (M i j)):HI (fun x=>w x*((∑i∈range n,C i*g i x)*∑i∈range n,D i*h i x)) (bf n C D M):=
  (HI.sum _ fun i I=>(HI.sum _ fun j J=>(k i (mem_range.1 I) j (mem_range.1 J)).cm (D j)).cm (C i)).eq (fun x=>by rw [sum_mul_sum];simp only [mul_sum];sr i I;sr j J;ring) rfl
def LP (f i:ℕ):Space:=!₂[lx f i,ly f i,lz f i]
def lob (f i:ℕ):=ga (la f i) (LP f i)
def MP (f i j:ℕ):= mid (la f i) (la f j) (LP f i) (LP f j)
lemma ove (a b A B):ov a b A B=ovl a b (d2 A B):= rfl
lemma lobm {f i j}(h:0<la f i+la f j)(x):lob f i x*lob f j x= pS f i j*ng (la f i+la f j) (MP f i j) x:=gmn h ..
lemma sme (v e d):smm v e d= sm v e d:=by
  have k (f:ℝ):√f^3=f*√f:=by
    rcases le_total 0 f with h|h;rw [pow_succ,sq_sqrt h];/-> h : f ≤ 0 -/ simp [sqrt_eq_zero_of_nonpos h]
  simp only [smm,sm,k,neg_mul]
lemma pSs (f i j):pS f i j= pS f j i:=by
  change ovl _ _ (d2 (LP f i) (LP f j))=ovl _ _ (d2 (LP f j) (LP f i));rw [d2c];/-> ⊢ ovl (la f i) (la f j) (d2 (LP f j) (LP f i)) = ovl (la f j) (la f i) (d2 (LP f j) (LP f i)) -/ simp only [ovl,add_comm,mul_comm]
def g4 (F:ℝ→ℝ→ℝ)(f i j k l:ℕ):= pS f i j*pS f k l*F (pV f i j+pV f k l) (pD f i j k l)
lemma g4a (F f i j k l):g4 F f i j k l=g4 F f k l i j:=by
  unfold g4;/-> ⊢ pS f i j * pS f k l * F (pV f i j + pV f k l) (pD f i j k l) = pS f k l * pS f i j * F (pV f k l + pV f i j) (pD f k l i j) -/ rw [show pD f i j k l= pD f k l i j from d2c (MP f i j) (MP f k l),add_comm,mul_comm (pS f i j)]
lemma g4b (F f i j k l):g4 F f i j k l=g4 F f j i k l:=by
  simp only [g4,pSs f i j,pV,pD,pX,pY,pZ,add_comm]
lemma g4c (F f i j k l):g4 F f i j k l=g4 F f i j l k:=by rw [g4a,g4b,g4a]
lemma txs (H:Facts){i j}(I:i<182)(J:j<182)(F:ℕ→ℕ→ℝ)(s:F j i=F i j):F (ti (tx i j)) (tj (tx i j))=F i j:=by
  obtain ⟨a,b⟩|⟨a,b⟩:=H.tx i I j J <;> rw [a,b];/-> a : ti (tx i j) = j;  b : tj (tx i j) = i  ⊢ F j i = F i j -/ exact s
lemma g4t (H:Facts){i j}(I:i<182)(J:j<182)(F f k l):g4 F f (ti (tx i j)) (tj (tx i j)) k l=g4 F f i j k l:=txs H I J (fun i j=>g4 F f i j k l) (g4b ..)
def lcb (f n:ℕ)(C:ℕ→ℝ)(x:Space):=∑i∈range n,C i*lob f i x
lemma lcs (f n C):ContDiff ℝ (⊤:ℕ∞) (lcb f n C):=ContDiff.sum fun _ _=>contDiff_const.mul (gsm ..)
lemma lcd (f n C k x):pd k (lcb f n C) x=∑i∈range n,C i*pd k (lob f i) x:=
  linee ((lcs ..).differentiable (by simp)) (HasDerivAt.fun_sum fun i _=>HasDerivAt.const_mul _ ((lined (gdf _ _) x (ee k) 0).congr_deriv (by simp [pd,lob])))
lemma half (x:Cf 9):∑i,∑j∈Iio i,1/‖x i-x j‖=(∑i,∑j,1/‖x i-x j‖)/2:=by
  have k (i j):1/‖x i-x j‖=(if j< i then 1/‖x i-x j‖ else 0)+(if i<j then 1/‖x j-x i‖ else 0):=by
    rcases lt_trichotomy i j with h|h|h;simp [h,h.not_gt,norm_sub_rev];simp [h];/-> h : j < i -/ simp [h,h.not_gt]
  rw [sum_congr rfl fun i _=>sum_congr (rfl:univ=univ) fun j _=>k i j];simp only [sum_add_distrib]
  --> ⊢ ∑ i, ∑ j < i, 1 / ‖x i - x j‖ = ((∑ x_1, ∑ x_2, if x_2 < x_1 then 1 / ‖x x_1 - x x_2‖ else 0) + ∑ x_1, ∑ x_2, if x_1 < x_2 then 1 / ‖x x_2 - x x_1‖ else 0) / 2
  rw [sum_comm (f:=fun i j=>if i<j then 1/‖x j-x i‖ else 0)];simp only [←sum_filter,filter_gt_eq_Iio];/-> ⊢ ∑ i, ∑ j < i, 1 / ‖x i - x j‖ = (∑ i, ∑ j < i, 1 / ‖x i - x j‖ + ∑ i, ∑ j < i, 1 / ‖x i - x j‖) / 2 -/ ring
lemma aen (A:Space):∀ᵐx:Cf 9,∀i,0<‖x i-A‖:=ae_all_iff.2 fun i=>(Measure.ae_eval_ne (fun _:Fin 9=>(volume:Measure Space)) i A).mono fun _ h=>norm_sub_pos_iff.2 h
lemma HI.lae {X:Type}[MeasureSpace X]{f g:X→ℝ}{u v}(a:HI f u)(b:HI g v)(h:∀ᵐx,f x≤g x):u≤v:=a.2▸b.2▸integral_mono_ae a.1 b.1 h
end P
end

noncomputable section
open MeasureTheory Real Finset Filter Topology
namespace P
set_option maxHeartbeats 250000
set_option maxRecDepth 10000
open Numerics
lemma ortho (H:Facts){f}(F:f<npa){p q}(P:p<45)(Q:q<45):bf 74 (oC f p) (oC f q) (pS (f+1))=de p q:=by
  let m (q p):=∑j∈range 45,uO q f j*uG (f+1) p j
  let b (p q):=bf 45 (uO p f) (uO q f) (uG (f+1))
  have N:=(H.u1 f F).1
  --> N : ∀ p < 45, 0 < uN f p
  have s (p q):b p q=b q p:=(bft ..).trans (bfc fun i _ j _=>(bft 74 (uC (f+1) j) (uC (f+1) i) (pS (f+1))).trans (bfc fun _ _ _ _=>pSs ..))
  have R (p r)(P:p<45):b p r= m r p-∑q∈range p,m q p/uN f q*b q r:=by
    have e (i):uO p f i=dl p i-∑q∈range p,m q p/uN f q*uO q f i:=by rw [uO];/-> ⊢ dl p i - ∑ q ∈ range p, ((∑ j ∈ range 45, uO q f j * uG (f + 1) p j) / ∑ j ∈ range 45, uO q f j * uG (f + 1) q j) * uO q f i = … -/ rfl
    have d (p):b p r=∑i∈range 45,uO p f i*m r i:= rfl
    clear_value m b
    simp only [d,e,sub_mul,sum_sub_distrib,sum_mul,mul_sum,mul_assoc];rw [sum_comm];/-> ⊢ ∑ x ∈ range 45, dl p x * m r x - ∑ y ∈ range p, ∑ x ∈ range 45, m y p / uN f y * (uO y f x * m r x) = m r p - ∑ x ∈ range p, ∑ i ∈ range 45, m x p / uN f x * (uO x f i * m r i) -/ simp [dl,P]
  have K (p):p<45→(∀q< p,b p q=0)∧b p p=uN f p:=by
    induction p using Nat.strong_induction_on with | _ p ih=>
    --> ih : ∀ m < p, m < 45 → (∀ q < m, b m q = 0) ∧ b m m = uN f m
    intro P
    --> P : p < 45
    have z (q)(h:q< p):b p q=0:=by
      have Q:=h.trans P
      --> Q : q < 45
      rw [R p q P,sum_eq_single_of_mem q (mem_range.2 h),(ih q h Q).2,div_mul_cancel₀ _ (N q Q).ne',sub_self]
      --> ⊢ ∀ b_1 ∈ range p, b_1 ≠ q → m b_1 p / uN f b_1 * b b_1 q = 0
      intro r l n;rw [mem_range] at l
      --> r : ℕ;  l : r < p;  n : r ≠ q  ⊢ m r p / uN f r * b r q = 0
      rcases n.lt_or_gt with n|n
      --> n : r < q
      · rw [s,(ih q h Q).1 r n,mul_zero]
      --> n : q < r
      · rw [(ih r l (l.trans P)).1 q n,mul_zero]
    refine ⟨z,?_⟩;rw [R p p P,sum_eq_zero (s:= range p) fun q h=>by rw [s,z q (mem_range.1 h),mul_zero],sub_zero];/-> ⊢ m p p = uN f p -/ rfl
  have L (c:ℕ→ℝ)(d:ℝ)(D M):bf 74 (fun i=>(∑j∈range 45,c j*uC (f+1) j i)/d) D M=(∑j∈range 45,c j*bf 74 (uC (f+1) j) D M)/d:=by
    simp only [bf,sum_div,sum_mul];rw [sum_comm];sc;rw [mul_sum,sum_div];sc;/-> x✝² : x✝³ ∈ range 45;  x✝ : x✝¹ ∈ range 74  ⊢ c x✝³ * uC (f + 1) x✝³ x✝¹ / d * ∑ j ∈ range 74, D j * M x✝¹ j = c x✝³ * (uC (f + 1) x✝³ x✝¹ * ∑ j ∈ range 74, D j * M x✝¹ j) / d -/ ring
  have:bf 74 (oC f p) (oC f q) (pS (f+1))=b p q/√(uN f q)/√(uN f p):=by
    refine (L ..).trans (congrArg (·/_) ?_);refine .trans ?_ (sum_div ..).symm;sc;rw [mul_div_assoc,bft];refine congrArg _ ((L ..).trans (congrArg (·/_) ?_));sc;rw [bft];/-> x✝² : x✝³ ∈ range 45;  x✝ : x✝¹ ∈ range 45  ⊢ (uO q f x✝¹ * bf 74 (uC (f + 1) x✝³) (uC (f + 1) x✝¹) fun i j => pS (f + 1) i j) = uO q f x✝¹ * uG (f + 1) x✝³ x✝¹ -/ rfl
  rw [this,de];rcases lt_trichotomy p q with h|rfl|h
  --> h : p < q  ⊢ b p q / √(uN f q) / √(uN f p) = if p = q then 1 else 0
  · rw [s,(K q Q).1 p h];/-> ⊢ 0 / √(uN f q) / √(uN f p) = if p = q then 1 else 0 -/ simp [h.ne]
  --> Q : p < 45;  this : bf 74 (oC f p) (oC f p) (pS (f + 1)) = b p p / √(uN f p) / √(uN f p)
  --> ⊢ b p p / √(uN f p) / √(uN f p) = if p = p then 1 else 0
  · rw [(K p P).2,div_div,mul_self_sqrt (N p P).le];/-> ⊢ uN f p / uN f p = if p = p then 1 else 0 -/ simp [(N p P).ne']
  --> h : q < p  ⊢ b p q / √(uN f q) / √(uN f p) = if p = q then 1 else 0
  · rw [(K p P).1 q h];simp [h.ne']
def OC (f:ℕ)(p:Ob):=oC f (p.1.val*9+p.2.val)
def Oc (f:ℕ)(g:Fin 5)(a:Fin 9):=oc f g a
def B4 (n:ℕ)(e:ℕ→ℕ→ℕ→ℕ→ℝ)(a b c d:ℕ→ℝ):=bf n a b fun i j=>bf n c d (e i j)
lemma ubs (H:Facts){f g t u}(a:uok f g t=1)(b:uok f g u=1):ubo f (upq g t) (upq g u)=ubo f t u:=by
  have e (t u):ubo f t u=boo (1/usa f t+1/usa f u) ((usx f t/usa f t-usx f u/usa f u)^2+(usy f t/usa f t-usy f u/usa f u)^2+(usz f t/usa f t-usz f u/usa f u)^2):= rfl
  unfold uok at a b;split_ifs at a with A;split_ifs at b with B
  --> A : 0 < f ∧ g < 8 ∧ usa f (upq g t) = usa f t ∧ usz f (upq g t) = usz f t ∧ usx f (upq g t) = urm g 0 * usx f t + urm g 1 * usy f t ∧ usy f (upq g t) = urm g 2 * usx f t + urm g 3 * usy f t
  --> a : 1 = 1
  --> B : 0 < f ∧ g < 8 ∧ usa f (upq g u) = usa f u ∧ usz f (upq g u) = usz f u ∧ usx f (upq g u) = urm g 0 * usx f u + urm g 1 * usy f u ∧ usy f (upq g u) = urm g 2 * usx f u + urm g 3 * usy f u
  --> b : 1 = 1
  obtain ⟨-,G,a1,a2,a3,a4⟩:=A;obtain ⟨-,-,b1,b2,b3,b4⟩:=B
  --> G : g < 8;  a1 : usa f (upq g t) = usa f t;  a2 : usz f (upq g t) = usz f t
  --> a3 : usx f (upq g t) = urm g 0 * usx f t + urm g 1 * usy f t
  --> a4 : usy f (upq g t) = urm g 2 * usx f t + urm g 3 * usy f t;  b1 : usa f (upq g u) = usa f u
  --> b2 : usz f (upq g u) = usz f u;  b3 : usx f (upq g u) = urm g 0 * usx f u + urm g 1 * usy f u
  --> b4 : usy f (upq g u) = urm g 2 * usx f u + urm g 3 * usy f u
  obtain ⟨x,y,z⟩:=H.rm g G
  --> x : urm g 0 ^ 2 + urm g 2 ^ 2 = 1;  y : urm g 1 ^ 2 + urm g 3 ^ 2 = 1
  --> z : urm g 0 * urm g 1 + urm g 2 * urm g 3 = 0
  rw [e,e,a1,a2,a3,a4,b1,b2,b3,b4];refine congrArg _ ?_
  --> ⊢ ((urm g 0 * usx f t + urm g 1 * usy f t) / usa f t - (urm g 0 * usx f u + urm g 1 * usy f u) / usa f u) ^ 2 + ((urm g 2 * usx f t + urm g 3 * usy f t) / usa f t - (urm g 2 * usx f u + urm g 3 * usy f u) / usa f u) ^ 2 + (usz f t / usa f t - usz f u / usa f u) ^ 2 = (usx f t / usa f t - usx f u / usa f u) ^ 2 + (usy f t / usa f t - usy f u / usa f u) ^ 2 + (usz f t / usa f t - usz f u / usa f u) ^ 2
  linear_combination (usx f t/usa f t-usx f u/usa f u)^2*x+(usy f t/usa f t-usy f u/usa f u)^2*y+2*(usx f t/usa f t-usx f u/usa f u)*(usy f t/usa f t-usy f u/usa f u)*z
lemma ubc (f t u):ubo f t u=ubo f u t:=by
  unfold ubo pD;/-> ⊢ boo (pV f (ti t) (tj t) + pV f (ti u) (tj u)) ((pX f (ti t) (tj t) - pX f (ti u) (tj u)) ^ 2 + (pY f (ti t) (tj t) - pY f (ti u) (tj u)) ^ 2 + (pZ f (ti t) (tj t) - pZ f (ti u) (tj u)) ^ 2) = boo (pV f (ti u) (tj u) + pV f (ti t) (tj t)) ((pX f (ti u) (tj u) - pX f (ti t) (tj t)) ^ 2 + (pY f (ti u) (tj u) - pY f (ti t) (tj t)) ^ 2 + (pZ f (ti u) (tj u) - pZ f (ti t) (tj t)) ^ 2) -/ refine congrArg₂ _ ?_ ?_ <;> ring
lemma vee (H:Facts)(f):Vee f=EE (Oc f) (fun p q r s=>B4 74 (g4 boo (f+1)) (OC f p) (OC f q) (OC f r) (OC f s))/2:=by
  unfold Vee;extract_lets b0 b1 b2 b3 e0 e1 e2 e3 e4 J K
  --> b0 b1 b2 : ℕ → ℕ → ℝ;  b3 : ℕ → ℕ → ℕ → ℝ;  e0 e1 : ℕ → ℕ → ℝ;  e2 : ℕ → ℕ → ℕ → ℝ;  e3 : ℕ → ℕ → ℝ
  --> e4 : ℕ → ℕ → ℕ → ℝ;  J K : ℕ → ℕ → ℝ
  --> ⊢ (∑ i ∈ range 9, ∑ j ∈ range 9, if i = j then 0 else ∑ a ∈ range 9, ∑ b ∈ range 9, if i % 5 = j % 5 then oc f (i % 5) a * oc f (i % 5) b * K (i % 5 * 9 + a) (i % 5 * 9 + b) else oc f (i % 5) a ^ 2 * oc f (j % 5) b ^ 2 * (J (i % 5 * 9 + a) (j % 5 * 9 + b) - dl (i / 5) (j / 5) * K (i % 5 * 9 + a) (j % 5 * 9 + b))) / 2 = …
  have B1 (t u):b1 t u=ubo (f+1) t u:=by simp only [b1,b0];/-> ⊢ (if u ≤ t ∧ ugg t u = 0 then if u ≤ t ∧ ugg t u = 0 then ubo (f + 1) t u else 0 else ubo (f + 1) t u) = ubo (f + 1) t u -/ split_ifs <;> rfl
  have B2 (t u):b2 t u=ubo (f+1) t u:=by simp only [b2,B1,ubc _ u t,ite_self]
  have B3 (g t u):b3 g t u=ubo (f+1) t u:=by
    simp only [b3,B2];split_ifs with h;exact ubs H h.1 h.2;/-> h : ¬(uok (f + 1) g t = 1 ∧ uok (f + 1) g u = 1)  ⊢ ubo (f + 1) t u = ubo (f + 1) t u -/ rfl
  have a (t u):e1 t u=g4 boo (f+1) (ti t) (tj t) (ti u) (tj u):=by
    simp only [e1,e0,B3];split_ifs;rfl;exact g4a boo ..;/-> h✝¹ : ¬u ≤ t;  h✝ : ¬t ≤ u  ⊢ 0 = g4 boo (f + 1) (ti t) (tj t) (ti u) (tj u) -/ omega
  have b (p q r s):B4 74 (fun i j k l=>e1 (tx i j) (tx k l)) p q r s=B4 74 (g4 boo (f+1)) p q r s:=bfc fun i _ j _=>bfc fun k _ l _=>by
    --> p q r s : ℕ → ℝ;  i : ℕ;  x✝³ : i < 74;  j : ℕ;  x✝² : j < 74;  k : ℕ;  x✝¹ : k < 74;  l : ℕ
    --> x✝ : l < 74  ⊢ (fun i j k l => e1 (tx i j) (tx k l)) i j k l = g4 boo (f + 1) i j k l
    beta_reduce;/-> ⊢ e1 (tx i j) (tx k l) = g4 boo (f + 1) i j k l -/ rw [a,g4t H (by omega) (by omega),g4a,g4t H (by omega) (by omega),g4a]
  have j (p q):J p q=B4 74 (g4 boo (f+1)) (oC f p) (oC f p) (oC f q) (oC f q):=b ..
  have k (p q):K p q=B4 74 (g4 boo (f+1)) (oC f p) (oC f q) (oC f p) (oC f q):=by
    rw [←b];simp only [K,e4,e2,B4,bf,mul_sum];sr i I;rw [sum_comm];sr j J;sr k K;sr l L;/-> j✝ : ∀ (p q : ℕ), J✝ p q = B4 74 (g4 boo (f + 1)) (oC f p) (oC f p) (oC f q) (oC f q);  i : ℕ;  hh✝³ : i ∈ range 74;  I : i < 74;  j : ℕ;  hh✝² : j ∈ range 74;  J : j < 74;  k : ℕ;  hh✝¹ : k ∈ range 74;  K : k < 74;  l : ℕ;  hh✝ : l ∈ range 74;  L : l < 74  ⊢ oC f p i * (oC f p k * (oC f q j * (oC f q l * e1 (tx i j) (tx k l)))) = oC f p i * (oC f q j * (oC f p k * (oC f q l * e1 (tx i j) (tx k l)))) -/ ring
  have s (p q):B4 74 (g4 boo (f+1)) p q q p=B4 74 (g4 boo (f+1)) p q p q:=bfc fun i _ j _=>(bft ..).trans (bfc fun _ _ _ _=>g4c ..)
  clear_value J K
  simp only [sum_range,EE,s,j,k,Oc,OC,gp,Fin.ext_iff,de,dl]
  congr! <;> simp
lemma e1e (f)(M:ℕ→ℕ→ℝ):E1 (Oc f) (fun p q=>bf 74 (OC f p) (OC f q) M)=∑i∈range 74,∑j∈range 74,(∑m∈range 9,∑a∈range 9,oc f (m%5) a^2*(oC f (m%5*9+a) i*oC f (m%5*9+a) j))*M i j:=by
  simp only [E1,bf,sum_range,mul_sum,sum_mul,Oc,OC,gp]
  --> ⊢ ∑ x, ∑ a, ∑ x_1, ∑ i, oc f (↑x % 5) ↑a ^ 2 * (oC f (↑x % 5 * 9 + ↑a) ↑x_1 * (oC f (↑x % 5 * 9 + ↑a) ↑i * M ↑x_1 ↑i)) = ∑ i, ∑ i_1, ∑ x, ∑ i_2, oc f (↑x % 5) ↑i_2 ^ 2 * (oC f (↑x % 5 * 9 + ↑i_2) ↑i * oC f (↑x % 5 * 9 + ↑i_2) ↑i_1) * M ↑i ↑i_1
  rw [←Fintype.sum_prod_type',sum_comm];refine sum_congr rfl fun i _=>?_;rw [sum_comm];simp only [Fintype.sum_prod_type];sc;/-> i : Fin 74;  x✝⁶ : i ∈ univ;  x✝⁵ : Fin 74;  x✝⁴ : x✝⁵ ∈ univ;  x✝³ : Fin 9;  x✝² : x✝³ ∈ univ;  x✝¹ : Fin 9;  x✝ : x✝¹ ∈ univ  ⊢ oc f (↑x✝³ % 5) ↑x✝¹ ^ 2 * (oC f (↑x✝³ % 5 * 9 + ↑x✝¹) ↑i * (oC f (↑x✝³ % 5 * 9 + ↑x✝¹) ↑x✝⁵ * M ↑i ↑x✝⁵)) = oc f (↑x✝³ % 5) ↑x✝¹ ^ 2 * (oC f (↑x✝³ % 5 * 9 + ↑x✝¹) ↑i * oC f (↑x✝³ % 5 * 9 + ↑x✝¹) ↑x✝⁵) * M ↑i ↑x✝⁵ -/ ring
lemma patch (H:Facts){f}(F:f<npa){z y:ℝ}(h:|z-y|≤ud f):∃V,Up 0 z (uD f) (uT f) V∧V≤Vee f-4*Vn f 0-4*Vn f (uD f)-Vh f y+nr 0 z (uD f):=by
  obtain ⟨-,w,w4,d,D⟩:=H.u1 f F
  --> w : ∀ g < 5, 0 < wN f g;  w4 : ∀ a < 9, a = 0 ∨ uw f 4 a = 0;  d : 0 < ud f;  D : 0 < uD f
  have C:Cg (Oc f):=⟨fun g=>by
    --> g : Fin 5  ⊢ ∑ a, Oc f g a ^ 2 = 1
    simp only [Oc,oc,div_pow,←sum_div,sq_sqrt (w g g.2).le];rw [div_eq_one_iff_eq (w g g.2).ne',wN,sum_range],fun a n=>by
    --> a : Fin 9;  n : a ≠ 0  ⊢ Oc f 4 a = 0
    have:=(w4 a a.2).resolve_left (by simpa using n);/-> this : uw f 4 ↑a = 0 -/ simp [Oc,oc,this]⟩
  have l {i}(I:i<74):0<la (f+1) i:=H.la _ (by unfold nf;omega) i (by omega)
  have ll {i j}(I:i<74)(J:j<74):=add_pos (l I) (l J)
  --> ll : ∀ {i j : ℕ}, i < 74 → j < 74 → 0 < la (f + 1) i + la (f + 1) j
  have O (p q):HI (fun x=>1*(lcb (f+1) 74 (OC f p) x*lcb (f+1) 74 (OC f q) x)) (de p q):=by
    refine (bil (M:= pS (f+1)) (OC f p) (OC f q) (fun _=>1) (lob (f+1)) (lob (f+1)) fun i I j J=>(gg (ll I J) (LP (f+1) i) (LP (f+1) j)).eq (fun x=>(one_mul _).symm) rfl).eq (fun _=>rfl) ((ortho H F (by omega) (by omega)).trans (if_congr ?_ rfl rfl))
    --> ⊢ ↑p.1 * 9 + ↑p.2 = ↑q.1 * 9 + ↑q.2 ↔ p = q
    rw [Prod.ext_iff];/-> ⊢ ↑p.1 * 9 + ↑p.2 = ↑q.1 * 9 + ↑q.2 ↔ p.1 = q.1 ∧ p.2 = q.2 -/ omega
  obtain ⟨u,S,P,o,k,t⟩:=apsg C (fun p=>lcb (f+1) 74 (OC f p)) (fun _=>lcs ..) (by simpa using O)
  --> u : Cf 9 → ℝ;  S : ContDiff ℝ (↑⊤) u;  P : Pauli 5 u
  --> o : ∀ (V : Space → ℝ) (h : Ob → Ob → ℝ), (∀ (p q : Ob), HI (fun x => V x * (lcb (f + 1) 74 (OC f p) x * lcb (f + 1) 74 (OC f q) x)) (h p q)) → HI (fun x => ∑ i, V (x i) * u x ^ 2) (NN * E1 (Oc f) h)
  --> k : ∀ (k : Fin 3) (h : Ob → Ob → ℝ), (∀ (p q : Ob), HI (fun x => pd k (lcb (f + 1) 74 (OC f p)) x * pd k (lcb (f + 1) 74 (OC f q)) x) (h p q)) → HI (fun x => ∑ i, dd i k u x ^ 2) (NN * E1 (Oc f) h)
  --> t : ∀ (B : Ob → Ob → Ob → Ob → ℝ), (∀ (p q r s : Ob), HI (fun x => lcb (f + 1) 74 (OC f p) x.1 * lcb (f + 1) 74 (OC f q) x.1 * (lcb (f + 1) 74 (OC f r) x.2 * lcb (f + 1) 74 (OC f s) x.2) * (1 / ‖x.1 - x.2‖)) (B p q r s)) → HI (fun x => (∑ i, ∑ j, 1 / ‖x i - x j‖) * u x ^ 2) (NN * EE (Oc f) B)
  have n:HI (fun x=>u x^2) NN:=((o _ _ O).cm (1/9)).eq (fun x=>by simp) (by simp [E1,de,C.n];/-> ⊢ 9⁻¹ * (NN * 9) = NN -/ ring)
  have o' (V:Space→ℝ)(M:ℕ→ℕ→ℝ)(h:∀i<74,∀j<74,HI (fun x=>ng (la (f+1) i+la (f+1) j) (MP (f+1) i j) x*V x) (M i j)):HI (fun x=>(∑i,V (x i))*u x^2) (NN*∑i∈range 74,∑j∈range 74,De f i j*M i j):=
    (o V _ fun p q=>bil (OC f p) (OC f q) V (lob (f+1)) (lob (f+1)) fun i I j J=>((h i I j J).cm (pS (f+1) i j)).eq (fun x=>by rw [lobm (ll I J)];ring) rfl).eq (fun x=>by rw [sum_mul]) (by rw [e1e];/-> V : Space → ℝ;  M : ℕ → ℕ → ℝ;  h : ∀ i < 74, ∀ j < 74, HI (fun x => ng (la (f + 1) i + la (f + 1) j) (MP (f + 1) i j) x * V x) (M i j)  ⊢ NN * ∑ i ∈ range 74, ∑ j ∈ range 74, (∑ m ∈ range 9, ∑ a ∈ range 9, oc f (m % 5) a ^ 2 * (oC f (m % 5 * 9 + a) i * oC f (m % 5 * 9 + a) j)) * (pS (f + 1) i j * M i j) = NN * ∑ i ∈ range 74, ∑ j ∈ range 74, De f i j * M i j -/ simp only [De,mul_assoc])
  have pa (i j z):d2 (MP (f+1) i j) (az z)= pA (f+1) i j z:=by simp [d2,MP,mid,az,LP,pA,pX,pY,pZ]
  have v (z):HI (fun x=>(∑i,1/‖x i-az z‖)*u x^2) (NN*Vn f z):=o' (fun x=>1/‖x-az z‖) _ fun i I j J=>(cou1 (ll I J) (MP (f+1) i j) (az z)).eq (fun x=>by ring) (by rw [pa];/-> h : |z✝ - y| ≤ ud f;  i : ℕ;  I : i < 74;  j : ℕ;  J : j < 74  ⊢ bo (1 / (la (f + 1) i + la (f + 1) j)) (pA (f + 1) i j z) = boo (pV (f + 1) i j) (pA (f + 1) i j z) -/ simp [bo,boo,Numerics.sp,boys,pV])
  have vh:HI _ (NN*Vh f y):=o' (fun x=>hG ((‖x-az y‖/ud f)^2)/ud f) _ fun i I j J=>(HI.sum (range 40) fun t T=>(ngg (ll I J) (div_nonneg (H.h1.1 t (mem_range.1 T)).1 (sq_nonneg (ud f))) (MP (f+1) i j) (az y)).cm (hc t/ud f)).eq (fun x=>by simp only [hG,sum_div,mul_sum,ga,d2n];sc;ring_nf) (by simp only [pa,sme,pV])
  --> vh : HI (fun x => (∑ i, hG ((‖x i - az y‖ / ud f) ^ 2) / ud f) * u x ^ 2) (NN * Vh f y)
  have le:Vh f y≤Vn f z:=le_of_mul_le_mul_left (vh.lae (v z) ((aen (az z)).mono fun x X=>mul_le_mul_of_nonneg_right (sum_le_sum fun i _=>by
    --> x : Cf 9;  X : ∀ (i : Fin 9), 0 < ‖x i - az z‖;  i : Fin 9;  x✝ : i ∈ univ
    --> ⊢ hG ((‖x i - az y‖ / ud f) ^ 2) / ud f ≤ 1 / ‖x i - az z‖
    refine (div_le_div_of_nonneg_right (hok H (by positivity)) d.le).trans ?_
    --> ⊢ 1 / (‖x i - az y‖ / ud f + 1) / ud f ≤ 1 / ‖x i - az z‖
    rw [div_div,add_mul,div_mul_cancel₀ _ d.ne'];refine one_div_le_one_div_of_le (X i) ?_
    --> ⊢ ‖x i - az z‖ ≤ ‖x i - az y‖ + 1 * ud f
    linarith [norm_sub_le_norm_sub_add_norm_sub (x i) (az y) (az z),azn y z,abs_sub_comm y z]) (sq_nonneg _))) NNp
  have e:=t (fun p q r s=>B4 74 (g4 boo (f+1)) (OC f p) (OC f q) (OC f r) (OC f s)) fun p q r s=>by
    --> p q r s : Ob
    --> ⊢ HI (fun x => lcb (f + 1) 74 (OC f p) x.1 * lcb (f + 1) 74 (OC f q) x.1 * (lcb (f + 1) 74 (OC f r) x.2 * lcb (f + 1) 74 (OC f s) x.2) * (1 / ‖x.1 - x.2‖)) (B4 74 (g4 boo (f + 1)) (OC f p) (OC f q) (OC f r) (OC f s))
    refine (bil (n:=74) (OC f p) (OC f q) (fun x:Space×Space=>lcb (f+1) 74 (OC f r) x.2*lcb (f+1) 74 (OC f s) x.2/‖x.1-x.2‖) (fun i x=>lob (f+1) i x.1) (fun i x=>lob (f+1) i x.1) fun i I j J=>?_).eq (fun x=>by unfold lcb;ring) rfl
    --> i : ℕ;  I : i < 74;  j : ℕ;  J : j < 74
    --> ⊢ HI (fun x => lcb (f + 1) 74 (OC f r) x.2 * lcb (f + 1) 74 (OC f s) x.2 / ‖x.1 - x.2‖ * (lob (f + 1) i x.1 * lob (f + 1) j x.1)) (bf 74 (OC f r) (OC f s) (g4 boo (f + 1) i j))
    refine (bil (n:=74) (OC f r) (OC f s) (fun x:Space×Space=>lob (f+1) i x.1*lob (f+1) j x.1/‖x.1-x.2‖) (fun i x=>lob (f+1) i x.2) (fun i x=>lob (f+1) i x.2) fun k K m M=>?_).eq (fun x=>by unfold lcb;ring) rfl
    --> k : ℕ;  K : k < 74;  m : ℕ;  M : m < 74
    --> ⊢ HI (fun x => lob (f + 1) i x.1 * lob (f + 1) j x.1 / ‖x.1 - x.2‖ * (lob (f + 1) k x.2 * lob (f + 1) m x.2)) (g4 boo (f + 1) i j k m)
    refine ((cou2 (ll I J) (ll K M) (MP (f+1) i j) (MP (f+1) k m)).cm (pS (f+1) i j*pS (f+1) k m)).eq (fun x=>by rw [lobm (ll I J),lobm (ll K M)];ring) ?_
    --> ⊢ pS (f + 1) i j * pS (f + 1) k m * bo (1 / (la (f + 1) i + la (f + 1) j) + 1 / (la (f + 1) k + la (f + 1) m)) (d2 (MP (f + 1) i j) (MP (f + 1) k m)) = g4 boo (f + 1) i j k m
    rw [show d2 (MP (f+1) i j) (MP (f+1) k m)= pD (f+1) i j k m from rfl];/-> ⊢ pS (f + 1) i j * pS (f + 1) k m * bo … (pD (f + 1) i j k m) = g4 boo (f + 1) i j k m -/ simp [g4,bo,boo,Numerics.sp,boys,pV]
  --> e : HI (fun x => (∑ i, ∑ j, 1 / ‖x i - x j‖) * u x ^ 2) (NN * EE (Oc f) fun p q r s => B4 74 (g4 boo (f + 1)) (OC f p) (OC f q) (OC f r) (OC f s))
  have kk:=HI.su fun a=>k a (fun p q=>bf 74 (OC f p) (OC f q) fun i j=>∫x,pd a (lob (f+1) i) x*pd a (lob (f+1) j) x) fun p q=>
    (bil (OC f p) (OC f q) (fun _=>1) (fun i=>pd a (lob (f+1) i)) (fun i=>pd a (lob (f+1) i)) fun i I j J=>(hi (((gN1 (l I) (LP (f+1) i)).p a).mul ((gN1 (l J) (LP (f+1) j)).p a)).i).eq (fun _=>(one_mul _).symm) rfl).eq (fun x=>by simp only [lcd,one_mul]) rfl
  --> kk : HI (fun x => ∑ i, ∑ i_1, dd i_1 i u x ^ 2) (∑ i, NN * E1 (Oc f) fun p q => bf 74 (OC f p) (OC f q) fun i_1 j => ∫ (x : Space), pd i (lob (f + 1) i_1) x * pd i (lob (f + 1) j) x)
  refine ⟨Vee f-4*Vn f 0-4*Vn f (uD f)-Vn f z+nr 0 z (uD f),⟨u,NN,NNp,S,P,n,kk.eq (fun x=>sum_comm) ?_,?_⟩,by linarith⟩
  --> ⊢ (∑ i, NN * E1 (Oc f) fun p q => bf 74 (OC f p) (OC f q) fun i_1 j => ∫ (x : Space), pd i (lob (f + 1) i_1) x * pd i (lob (f + 1) j) x) = 2 * NN * uT f
  · simp only [e1e];rw [←mul_sum,mul_comm 2,mul_assoc];refine congrArg _ ?_
    --> ⊢ ∑ i, ∑ i_1 ∈ range 74, ∑ j ∈ range 74, (∑ m ∈ range 9, ∑ a ∈ range 9, oc f (m % 5) a ^ 2 * (oC f (m % 5 * 9 + a) i_1 * oC f (m % 5 * 9 + a) j)) * … = 2 * uT f
    rw [sum_comm,uT,mul_sum];sr i I;rw [sum_comm,mul_sum];sr j J;rw [←mul_sum]
    --> i : ℕ;  hh✝¹ : i ∈ range 74;  I : i < 74;  j : ℕ;  hh✝ : j ∈ range 74;  J : j < 74
    --> ⊢ (∑ m ∈ range 9, ∑ a ∈ range 9, oc f (m % 5) a ^ 2 * (oC f (m % 5 * 9 + a) i * oC f (m % 5 * 9 + a) j)) * ∑ i_1, ∫ (x : Space), pd i_1 (lob (f + 1) i) x * pd i_1 (lob (f + 1) j) x = 2 * (De f i j * kin (la (f + 1) i) (la (f + 1) j) (ds (f + 1) i j))
    have:∑a,∫x,pd a (lob (f+1) i) x*pd a (lob (f+1) j) x=2*(pS (f+1) i j*kin (la (f+1) i) (la (f+1) j) (ds (f+1) i j)):=by
      unfold lob;rw [←integral_finset_sum _ fun a _=>(((gN1 (l I) _).p a).mul ((gN1 (l J) _).p a)).i,(ibp (l I) _ (gN1 (l J) _)).2,(lapg (ll I J) _ _).2];/-> ⊢ 2 * (ov (la (f + 1) i) (la (f + 1) j) (LP (f + 1) i) (LP (f + 1) j) * (la (f + 1) i * la (f + 1) j / (la (f + 1) i + la (f + 1) j) * (3 - 2 * (la (f + 1) i * la (f + 1) j / (la (f + 1) i + la (f + 1) j) * d2 (LP (f + 1) i) (LP (f + 1) j))))) = … -/ rfl
    rw [this,De];/-> ⊢ … * (2 * (pS (f + 1) i j * …)) = 2 * ((∑ m ∈ range 9, ∑ a ∈ range 9, oc f (m % 5) a ^ 2 * (oC f (m % 5 * 9 + a) i * oC f (m % 5 * 9 + a) j)) * pS (f + 1) i j * kin (la (f + 1) i) (la (f + 1) j) (ds (f + 1) i j)) -/ ring
  --> ⊢ HI (fun x => (mol 0 z (uD f)).potential x * u x ^ 2) (NN * (… - Vn f z + nr 0 z (uD f)))
  · exact (((((e.cm (1/2)).sub ((v 0).cm 4)).sub ((v (uD f)).cm 4)).sub (v z)).add (n.cm (nr 0 z (uD f)))).eq (fun x=>by rw [pote,half];simp only [sum_add_distrib,←mul_sum];ring) (by rw [vee H];/-> ⊢ 1 / 2 * (NN * EE (Oc f) fun p q r s => B4 74 (g4 boo (f + 1)) (OC f p) (OC f q) (OC f r) (OC f s)) - 4 * (NN * Vn f 0) - 4 * (NN * Vn f (uD f)) - NN * Vn f z + nr 0 z (uD f) * NN = NN * ((EE (Oc f) fun p q r s => B4 74 (g4 boo (f + 1)) (OC f p) (OC f q) (OC f r) (OC f s)) / 2 - 4 * Vn f 0 - 4 * Vn f (uD f) - Vn f z + nr 0 z (uD f)) -/ ring)
lemma rect (H:Facts){f}(F:f<npa){u s:ℝ}(U:u∈Set.uIcc (wf f) (wf (f+1)))(S:s∈Set.uIcc (ws f) (ws (f+1))):0< s∧0<u/s∧0<(1-u)/s∧energyAt (u/s,(1-u)/s)≤upp-0.0000001∧energyAt ((1-u)/s,u/s)≤upp-0.0000001:=by
  obtain ⟨a1,a2,a3⟩:=H.u3.1 f (by unfold nf;/-> ⊢ f < npa + 1 -/ omega)
  --> a1 : 0 < wf f;  a2 : wf f < 1;  a3 : 0 < ws f
  obtain ⟨b1,b2,b3⟩:=H.u3.1 (f+1) (by unfold nf;/-> ⊢ f + 1 < npa + 1 -/ omega)
  --> b1 : 0 < wf (f + 1);  b2 : wf (f + 1) < 1;  b3 : 0 < ws (f + 1)
  have u0:0<u:=(lt_min a1 b1).trans_le U.1
  have u1:u<1:=U.2.trans_lt (max_lt a2 b2)
  have s0:0< s:=(lt_min a3 b3).trans_le S.1
  obtain ⟨-,-,-,d,D⟩:=H.u1 f F
  --> d : 0 < ud f;  D : 0 < uD f
  obtain ⟨T,m,E⟩:=H.u2 f F
  --> T : 0 ≤ uT f;  m : max (wf f) (wf (f + 1)) * uD f < zz f (un f)
  --> E : ∀ k < un f, zz f (k + 1) < uD f ∧ uE f k ≤ upp - 1e-7
  obtain ⟨k,K,l,h⟩:=grid (zz f) (u*uD f) (un f) (by simpa [zz] using mul_le_mul_of_nonneg_right U.1 D.le) ((mul_le_mul_of_nonneg_right U.2 D.le).trans_lt m)
  --> k : ℕ;  K : k < un f;  l : zz f k ≤ u * uD f;  h : u * uD f ≤ zz f (k + 1)
  obtain ⟨z1,E⟩:=E k K
  --> z1 : zz f (k + 1) < uD f;  E : uE f k ≤ upp - 1e-7
  have z0:0<zz f k:=by unfold zz;/-> ⊢ 0 < min (wf f) (wf (f + 1)) * uD f + ↑(2 * k) * ud f -/ positivity
  have zs:zz f (k+1)=zz f k+2*ud f:=by simp [zz];/-> ⊢ min (wf f) (wf (f + 1)) * uD f + 2 * (↑k + 1) * ud f = min (wf f) (wf (f + 1)) * uD f + 2 * ↑k * ud f + 2 * ud f -/ ring
  obtain ⟨V,p,le⟩:= patch H F (z:=u*uD f) (y:=zz f k+ud f) (abs_le.2 ⟨by linarith,by linarith⟩)
  --> V : ℝ;  p : Up 0 (u * uD f) (uD f) (uT f) V
  --> le : V ≤ Vee f - 4 * Vn f 0 - 4 * Vn f (uD f) - Vh f (zz f k + ud f) + nr 0 (u * uD f) (uD f)
  have cv {a z b D:ℝ}(p:0<a)(l:a≤z)(h:z≤b)(q:b<D):4/z+4/(D-z)≤ max (4/a+4/(D-a)) (4/b+4/(D-b)):=by
    have k {y}(p':0<y)(q':y<D)(e:y*(D-y)≤z*(D-z)):4/z+4/(D-z)≤4/y+4/(D-y):=by
      rw [div_add_div _ _ (by linarith) (by linarith),div_add_div _ _ (by linarith) (by linarith)]
      --> ⊢ (4 * (D - z) + z * 4) / (z * (D - z)) ≤ (4 * (D - y) + y * 4) / (y * (D - y))
      exact div_le_div₀ (by linarith) (by linarith) (mul_pos p' (by linarith)) e
    rcases le_total (2*z) D with c|c
    --> c : 2 * z ≤ D
    · exact le_max_of_le_left (k p (by linarith) (by nlinarith only [c,l]))
    --> c : D ≤ 2 * z
    · exact le_max_of_le_right (k (by linarith) q (by nlinarith only [c,h]))
  unfold uE at E;extract_lets v at E
  --> v : ℝ
  --> E : max ((ws f * uD f) ^ 2 * uT f + ws f * uD f * v) ((ws (f + 1) * uD f) ^ 2 * uT f + ws (f + 1) * uD f * v) ≤ upp - 1e-7
  have vv:V≤v:=by
    have:(if f<6 then Va f else Vb (f-6))=Vee f:=by split_ifs;rw [Va];/-> h✝ : ¬f < 6  ⊢ Vb (f - 6) = Vee f -/ rw [Vb,Nat.sub_add_cancel (by omega)]
    simp only [v,uV,this];rw [nr,abs_of_neg (by linarith),abs_of_neg (by linarith),abs_of_neg (by linarith)] at le
    --> le : V ≤ … + (4 / -(0 - u * uD f) + 16 / -(0 - uD f) + 4 / -(u * uD f - uD f))
    --> ⊢ V ≤ Vee f - 4 * Vn f 0 - 4 * Vn f (uD f) + 16 / uD f + max (4 / zz f k + 4 / (uD f - zz f k)) (4 / zz f (k + 1) + 4 / (uD f - zz f (k + 1))) - Vh f (zz f k + ud f)
    simp only [neg_sub,sub_zero] at le;/-> le : V ≤ … + (4 / (u * uD f) + 16 / uD f + 4 / (uD f - u * uD f)) -/ linarith [cv z0 l h z1]
  clear_value v
  have cq {a b:ℝ}(l:a≤ s)(h:s≤b):(s*uD f)^2*uT f+s*uD f*v≤ max ((a*uD f)^2*uT f+a*uD f*v) ((b*uD f)^2*uT f+b*uD f*v):=by
    rcases le_total (2*s*uD f^2*uT f+uD f*v) 0 with c|c
    --> c : 2 * s * uD f ^ 2 * uT f + uD f * v ≤ 0
    · apply le_max_of_le_left;/-> ⊢ (s * uD f) ^ 2 * uT f + s * uD f * v ≤ (a * uD f) ^ 2 * uT f + a * uD f * v -/ nlinarith only [c,l,show 0≤(s-a)^2*uD f^2*uT f by positivity]
    --> c : 0 ≤ 2 * s * uD f ^ 2 * uT f + uD f * v
    · apply le_max_of_le_right;/-> ⊢ (s * uD f) ^ 2 * uT f + s * uD f * v ≤ (b * uD f) ^ 2 * uT f + b * uD f * v -/ nlinarith only [c,h,show 0≤(s-b)^2*uD f^2*uT f by positivity]
  have fin:(s*uD f)^2*uT f+|s*uD f| *V≤upp-0.0000001:=by
    rw [abs_of_pos (by positivity)];refine le_trans (b:=(s*uD f)^2*uT f+s*uD f*v) (by gcongr) (le_trans ?_ E)
    --> ⊢ (s * uD f) ^ 2 * uT f + s * uD f * v ≤ max ((ws f * uD f) ^ 2 * uT f + ws f * uD f * v) ((ws (f + 1) * uD f) ^ 2 * uT f + ws (f + 1) * uD f * v)
    rcases Set.mem_uIcc.1 S with c|c;exact cq c.1 c.2;rw [max_comm];/-> c : ws (f + 1) ≤ s ∧ s ≤ ws f  ⊢ … ≤ max … ((ws f * uD f) ^ 2 * uT f + ws f * uD f * v) -/ exact cq c.1 c.2
  refine ⟨s0,by positivity,div_pos (by linarith) s0,?_,?_⟩
  --> ⊢ energyAt (u / s, (1 - u) / s) ≤ upp - 1e-7
  · refine (Up.aff (a:= -(u/s)) (b:=0) (c:=(1-u)/s) (s*uD f) (u*uD f) (by positivity) ?_).le.trans fin
    --> ⊢ Up (s * uD f * -(u / s) + u * uD f) (s * uD f * 0 + u * uD f) (s * uD f * ((1 - u) / s) + u * uD f) (uT f) V
    convert p using 1 <;> field_simp <;> ring
  --> ⊢ energyAt ((1 - u) / s, u / s) ≤ upp - 1e-7
  · rw [←neg_sq,←abs_neg] at fin
    --> fin : (-(s * uD f)) ^ 2 * uT f + |(-(s * uD f))| * V ≤ upp - 1e-7
    refine (Up.aff (a:= -((1-u)/s)) (b:=0) (c:=u/s) (-(s*uD f)) (u*uD f) (neg_ne_zero.2 (by positivity)) ?_).le.trans fin
    --> ⊢ Up (-(s * uD f) * -((1 - u) / s) + u * uD f) (-(s * uD f) * 0 + u * uD f) (-(s * uD f) * (u / s) + u * uD f) (uT f) V
    convert p.mir using 1 <;> field_simp <;> ring
lemma upper (H:Facts):JoinedIn {x∈{r:ℝ×ℝ|0< r.1∧0< r.2}|energyAt x≤upp-0.0000001} (2.5,5.5) (5.5,2.5):=by
  set A:={x∈{r:ℝ×ℝ|0< r.1∧0< r.2}|energyAt x≤upp-0.0000001}
  --> ⊢ JoinedIn A (2.5, 5.5) (5.5, 2.5)
  let g (p:ℝ×ℝ):ℝ×ℝ:=(p.1/p.2,(1-p.1)/p.2)
  have st {f}(F:f<npa):JoinedIn {x|x∈A∧x.swap∈A} (g (wf f,ws f)) (g (wf (f+1),ws (f+1))):=by
    have c:=(convex_uIcc (𝕜:=ℝ) (wf f) (wf (f+1))).prod (convex_uIcc (ws f) (ws (f+1)))
    --> c : Convex ℝ (Set.uIcc (wf f) (wf (f + 1)) ×ˢ Set.uIcc (ws f) (ws (f + 1)))
    refine (((c.isPathConnected ⟨(wf f,ws f),Set.left_mem_uIcc,Set.left_mem_uIcc⟩).joinedIn (wf f,ws f) ⟨Set.left_mem_uIcc,Set.left_mem_uIcc⟩ (wf (f+1),ws (f+1)) ⟨Set.right_mem_uIcc,Set.right_mem_uIcc⟩).map_continuousOn (f:=g) fun p h=>?_).mono ?_
    --> p : ℝ × ℝ;  h : p ∈ Set.uIcc (wf f) (wf (f + 1)) ×ˢ Set.uIcc (ws f) (ws (f + 1))
    --> ⊢ ContinuousWithinAt g (Set.uIcc (wf f) (wf (f + 1)) ×ˢ Set.uIcc (ws f) (ws (f + 1))) p
    · have:=(rect H F h.1 h.2).1.ne';apply ContinuousAt.continuousWithinAt;/-> this : p.2 ≠ 0  ⊢ ContinuousAt g p -/ fun_prop (disch:=assumption)
    --> ⊢ g '' Set.uIcc (wf f) (wf (f + 1)) ×ˢ Set.uIcc (ws f) (ws (f + 1)) ⊆ {x | x ∈ A ∧ x.swap ∈ A}
    rintro _ ⟨p,h,rfl⟩;obtain ⟨-,a,b,c,d⟩:= rect H F h.1 h.2;/-> p : ℝ × ℝ;  h : p ∈ Set.uIcc (wf f) (wf (f + 1)) ×ˢ Set.uIcc (ws f) (ws (f + 1));  a : 0 < p.1 / p.2;  b : 0 < (1 - p.1) / p.2;  c : energyAt (p.1 / p.2, (1 - p.1) / p.2) ≤ upp - 1e-7;  d : energyAt ((1 - p.1) / p.2, p.1 / p.2) ≤ upp - 1e-7  ⊢ g p ∈ {x | x ∈ A ∧ x.swap ∈ A} -/ exact ⟨⟨⟨a,b⟩,c⟩,⟨b,a⟩,d⟩
  obtain ⟨-,a,b,c,n⟩:=H.u3
  --> a : wf 0 = 0.5;  b : wf npa = 0.3125;  c : ws npa = 0.125;  n : 0 < npa
  have al (f)(F:f≤npa):JoinedIn {x|x∈A∧x.swap∈A} (g (wf 0,ws 0)) (g (wf f,ws f)):=by
    induction f with
    |zero=>exact .refl (st n).source_mem
    |succ f i=>exact (i (by omega)).trans (st F)
  have j:=al _ le_rfl;rw [a,b,c,show g (0.3125,0.125)=(2.5,5.5) by norm_num [g],show g (0.5,ws 0)=(0.5/ws 0,0.5/ws 0) by norm_num [g]] at j
  --> j : JoinedIn {x | x ∈ A ∧ x.swap ∈ A} (0.5 / ws 0, 0.5 / ws 0) (2.5, 5.5)
  exact (j.symm.mono fun _ h=>h.1).trans ((j.map continuous_swap).mono (by rintro _ ⟨p,h,rfl⟩;/-> p : ℝ × ℝ;  h : p ∈ {x | x ∈ A ∧ x.swap ∈ A}  ⊢ p.swap ∈ A -/ exact h.2))
end P
end

noncomputable section
open MeasureTheory Real Finset Filter Topology
namespace P
set_option maxHeartbeats 250000
set_option maxRecDepth 10000
open Numerics
def IP (f g:Space→ℝ):=∫x,f x*g x
lemma IPs (f g):IP f g=IP g f:=by simp only [IP,mul_comm]
lemma Ni.ip {f g}(a:Ni f)(b:Ni g):HI (fun x=>f x*g x) (IP f g):=hi (a.mul b).i
def LL (n:ℕ)(C:ℕ→ℝ)(g:ℕ→Space→ℝ)(x:Space):=∑i∈range n,C i*g i x
lemma LLn {n g}(h:∀i<n,Ni (g i))(C):Ni (LL n C g):=Ni.sum _ fun i I=>(h i (mem_range.1 I)).cm _
lemma IPl {n C f}{g:ℕ→Space→ℝ}{M:ℕ→ℝ}(h:∀i<n,Ni (g i))(F:Ni f)(e:∀i<n,IP (g i) f=M i):IP (LL n C g) f=∑i∈range n,C i*M i:=
  ((HI.sum _ fun i I=>(((h i (mem_range.1 I)).ip F).eq (fun _=>rfl) (e i (mem_range.1 I))).cm (C i)).eq (fun x=>by simp only [LL,sum_mul,mul_assoc]) rfl).2
lemma IPr {n C f}{g:ℕ→Space→ℝ}{M:ℕ→ℝ}(h:∀i<n,Ni (g i))(F:Ni f)(e:∀i<n,IP f (g i)=M i):IP f (LL n C g)=∑i∈range n,C i*M i:=(IPs ..).trans (IPl h F fun i I=>(IPs ..).trans (e i I))
def UU:=LL 91 Tc fun t=>ga (Numerics.Te t) (az (Tz t))
lemma UUn (H:Facts):Ni UU:=LLn (fun t T=>gN (H.te t T) _) _
def fm (f g:Space→ℝ)(x:Space):=ka/2*∑k,pd k f x*pd k g x+(0.08-UU x)*(f x*g x)
lemma fms (f g):fm f g=fm g f:=by ext x;/-> x : Space  ⊢ fm f g x = fm g f x -/ simp only [fm,mul_comm]
structure Hr (g h:Space→ℝ):Prop where
 a:N1 g
 b:Ni h
 c:∀f,N1 f→HI (fm g f) (IP h f)
lemma HrL {n}{g h:ℕ→Space→ℝ}(R:∀i<n,Hr (g i) (h i))(C):Hr (LL n C g) (LL n C h):=by
  have r (i)(I:i∈range n):=R i (mem_range.1 I)
  --> r : ∀ i ∈ range n, Hr (g i) (h i)
  have d:Differentiable ℝ (LL n C g):=Differentiable.fun_sum fun i I=>(r i I).a.d.const_mul _
  have p (k):pd k (LL n C g)=LL n C fun i=>pd k (g i):=funext fun x=>linee d (HasDerivAt.fun_sum fun i I=>HasDerivAt.const_mul _ ((lined (r i I).a.d x (ee k) 0).congr_deriv (by simp [pd])))
  refine ⟨⟨d,LLn (fun i I=>(R i I).a.n) _,fun k=>p k▸LLn (fun i I=>(R i I).a.p k) _⟩,LLn (fun i I=>(R i I).b) _,fun f F=>?_⟩
  --> f : Space → ℝ;  F : N1 f  ⊢ HI (fm (LL n C g) f) (IP (LL n C h) f)
  refine (HI.sum _ fun i I=>((r i I).c f F).cm (C i)).eq (fun x=>?_) (IPl (fun i I=>(R i I).b) F.n fun _ _=>rfl).symm
  --> x : Space  ⊢ ∑ i ∈ range n, C i * fm (g i) f x = fm (LL n C g) f x
  simp only [fm,p,Fin.sum_univ_three,LL,sum_mul,mul_sum,←sum_add_distrib];sr i I;/-> i : ℕ;  hh✝ : i ∈ range n;  I : i < n  ⊢ C i * (ka / 2 * (pd 0 (g i) x * pd 0 f x + pd 1 (g i) x * pd 1 f x + pd 2 (g i) x * pd 2 f x) + (8e-2 - UU x) * (g i x * f x)) = ka / 2 * (C i * pd 0 (g i) x * pd 0 f x + C i * pd 1 (g i) x * pd 1 f x + C i * pd 2 (g i) x * pd 2 f x) + (8e-2 - UU x) * (C i * g i x * f x) -/ ring
def hg (a:ℝ)(A x:Space):=ka*lap a A x-UU x*ga a A x
lemma hgN (H:Facts){a}(h:0<a)(A):Ni (hg a A):=((lapN h A).cm _).sub ((UUn H).mul (gN h A))
lemma tri {a b e}(h:0<a+b)(k:0≤e)(A B E):HI (fun x=>ga a A x*ga b B x*ga e E x) (ov a b A B*sm (1/(a+b)) e (d2 (mid a b A B) E)):=((ngg h k _ E).cm _).eq (fun x=>by rw [gmn h];ring) rfl
lemma tril {a b e}(h:0<a+b)(k:0≤e)(A B E):HI (fun x=>lap a A x*ga b B x*ga e E x) (ov a b A B*sm (1/(a+b)) e (d2 (mid a b A B) E)*ku a b e (d2 A B) (d2 A E) (d2 B E)):=by
  have p:0<a+b+e:=by linarith
  set C:= mid (a+b) e (mid a b A B) E with hC
  obtain ⟨c,g⟩:∃c,∀x,ga a A x*ga b B x*ga e E x=c*ga (a+b+e) C x:=⟨_,fun x=>by rw [gmul h,mul_assoc,gmul p,←mul_assoc]⟩
  have d:d2 C A=(b*(b+e)*d2 A B+e*(b+e)*d2 A E-b*e*d2 B E)/(a+b+e)^2:=by simp [hC,d2,mid];field_simp;ring
  rw [←(tri h k A B E).2,(((gi p C).cm c).eq (fun x=>(g x).symm) rfl).2]
  --> ⊢ HI (fun x => lap a A x * ga b B x * ga e E x) (c * vol (a + b + e) * ku a b e (d2 A B) (d2 A E) (d2 B E))
  exact ((((gi p C).cm (3*a)).sub ((mom4 p C A A).1.cm (2*a^2))).cm c).eq (fun x=>by unfold lap;linear_combination -(3*a-2*a^2*d2 x A)*g x) (by rw [d,ku];/-> ⊢ c * (3 * a * vol (a + b + e) - 2 * a ^ 2 * (((b * (b + e) * d2 A B + e * (b + e) * d2 A E - b * e * d2 B E) / (a + b + e) ^ 2 + 3 / 2 / (a + b + e)) * vol (a + b + e))) = c * vol (a + b + e) * (3 * a - 2 * a ^ 2 * ((b * (b + e) * d2 A B + e * (b + e) * d2 A E - b * e * d2 B E) / (a + b + e) ^ 2 + 3 / 2 / (a + b + e))) -/ ring)
lemma lala {a b}(h:0<a+b)(A B):HI (fun x=>lap a A x*lap b B x) (ov a b A B*((a*b/(a+b))^2*(15-20*(a*b/(a+b)*d2 A B)+4*(a*b/(a+b)*d2 A B)^2))):=by
  have u:d2 (mid a b A B) A=b^2/(a+b)^2*d2 A B:=by simp [d2,mid];field_simp;/-> ⊢ (a * A.ofLp 0 + b * B.ofLp 0 - A.ofLp 0 * (a + b)) ^ 2 + (a * A.ofLp 1 + b * B.ofLp 1 - (a + b) * A.ofLp 1) ^ 2 + (a * A.ofLp 2 + b * B.ofLp 2 - (a + b) * A.ofLp 2) ^ 2 = b ^ 2 * ((A.ofLp 0 - B.ofLp 0) ^ 2 + (A.ofLp 1 - B.ofLp 1) ^ 2 + (A.ofLp 2 - B.ofLp 2) ^ 2) -/ ring
  have v:d2 (mid a b A B) B=a^2/(a+b)^2*d2 A B:=by simp [d2,mid];field_simp;/-> ⊢ (a * A.ofLp 0 + b * B.ofLp 0 - B.ofLp 0 * (a + b)) ^ 2 + (a * A.ofLp 1 + b * B.ofLp 1 - (a + b) * B.ofLp 1) ^ 2 + (a * A.ofLp 2 + b * B.ofLp 2 - (a + b) * B.ofLp 2) ^ 2 = a ^ 2 * ((A.ofLp 0 - B.ofLp 0) ^ 2 + (A.ofLp 1 - B.ofLp 1) ^ 2 + (A.ofLp 2 - B.ofLp 2) ^ 2) -/ ring
  have m:= mom4 h (mid a b A B)
  --> m : ∀ (A_1 B_1 : Space), HI (fun x => d2 x A_1 * ga (a + b) (mid a b A B) x) ((d2 (mid a b A B) A_1 + 3 / 2 / (a + b)) * vol (a + b)) ∧ HI (fun x => d2 x A_1 * d2 x B_1 * ga (a + b) (mid a b A B) x) (((d2 (mid a b A B) A_1 + 3 / 2 / (a + b)) * (d2 (mid a b A B) B_1 + 3 / 2 / (a + b)) + 3 / 2 / (a + b) ^ 2 + (d2 (mid a b A B) A_1 + d2 (mid a b A B) B_1 - d2 A_1 B_1) / (a + b)) * vol (a + b))
  refine ((((((gi h (mid a b A B)).cm (9*a*b)).sub ((m A A).1.cm (6*a^2*b))).sub ((m B B).1.cm (6*b^2*a))).add ((m A B).2.cm (4*a^2*b^2))).cm (ga (a*b/(a+b)) B A)).eq (fun x=>?_) ?_
  --> x : Space
  --> ⊢ ga (a * b / (a + b)) B A * (9 * a * b * ga (a + b) (mid a b A B) x - 6 * a ^ 2 * b * (d2 x A * ga (a + b) (mid a b A B) x) - 6 * b ^ 2 * a * (d2 x B * ga (a + b) (mid a b A B) x) + 4 * a ^ 2 * b ^ 2 * (d2 x A * d2 x B * ga (a + b) (mid a b A B) x)) = lap a A x * lap b B x
  · unfold lap;/-> ⊢ … = (3 * a - 2 * a ^ 2 * d2 x A) * ga a A x * ((3 * b - 2 * b ^ 2 * d2 x B) * ga b B x) -/ linear_combination -(3*a-2*a^2*d2 x A)*(3*b-2*b^2*d2 x B)*gmul h A B x
  --> ⊢ ga (a * b / (a + b)) B A * (9 * a * b * vol (a + b) - 6 * a ^ 2 * b * ((d2 (mid a b A B) A + 3 / 2 / (a + b)) * vol (a + b)) - 6 * b ^ 2 * a * ((d2 (mid a b A B) B + 3 / 2 / (a + b)) * vol (a + b)) + 4 * a ^ 2 * b ^ 2 * (((d2 (mid a b A B) A + 3 / 2 / (a + b)) * (d2 (mid a b A B) B + 3 / 2 / (a + b)) + 3 / 2 / (a + b) ^ 2 + (d2 (mid a b A B) A + d2 (mid a b A B) B - d2 A B) / (a + b)) * vol (a + b))) = ov a b A B * …
  rw [u,v,ov];field_simp;ring
lemma trs (f:ℕ→ℕ→ℝ)(h:∀i j,f i j=f j i)(n):∑k∈range n,(f k k+2*∑l∈range k,f k l)=∑k∈range n,∑l∈range n,f k l:=by
  induction n with
  |zero=>simp
  |succ n i=>rw [sum_range_succ,i];simp only [sum_range_succ,sum_add_distrib,h _ n];ring
lemma hints (H:Facts){a b}(h:0<a+b)(A B:Space):IP (hg a A) (ga b B)=Numerics.hint 0 a b (A 2) (B 2) (A 0*A 0+A 1*A 1) (B 0*B 0+B 1*B 1) (A 0*B 0+A 1*B 1)∧IP (hg a A) (hg b B)=Numerics.hint 1 a b (A 2) (B 2) (A 0*A 0+A 1*A 1) (B 0*B 0+B 1*B 1) (A 0*B 0+A 1*B 1):=by
  have e1:A 0*A 0+A 1*A 1+(B 0*B 0+B 1*B 1)-2*(A 0*B 0+A 1*B 1)+(A 2-B 2)^2=d2 A B:=by unfold d2;/-> ⊢ … = (A.ofLp 0 - B.ofLp 0) ^ 2 + (A.ofLp 1 - B.ofLp 1) ^ 2 + (A.ofLp 2 - B.ofLp 2) ^ 2 -/ ring
  have e2 (A:Space)(t):A 0*A 0+A 1*A 1+(A 2-t)^2=d2 A (az t):=by simp [d2,az,sq]
  simp only [Numerics.hint,if_true,one_ne_zero,if_false,e1,e2]
  generalize hR:(a^2*(A 0*A 0+A 1*A 1)+b^2*(B 0*B 0+B 1*B 1)+2*a*b*(A 0*B 0+A 1*B 1))/(a+b)^2=R
  --> R : ℝ
  --> hR : (a ^ 2 * (A.ofLp 0 * A.ofLp 0 + A.ofLp 1 * A.ofLp 1) + b ^ 2 * (B.ofLp 0 * B.ofLp 0 + B.ofLp 1 * B.ofLp 1) + 2 * a * b * (A.ofLp 0 * B.ofLp 0 + A.ofLp 1 * B.ofLp 1)) / (a + b) ^ 2 = R
  --> ⊢ (long)
  have e3 (t):R+((a*A 2+b*B 2)/(a+b)-t)^2=d2 (mid a b A B) (az t):=by simp [←hR,d2,az,mid];field_simp;/-> ⊢ a ^ 2 * (A.ofLp 0 ^ 2 + A.ofLp 1 ^ 2) + b ^ 2 * (B.ofLp 0 ^ 2 + B.ofLp 1 ^ 2) + a * b * 2 * (A.ofLp 0 * B.ofLp 0 + A.ofLp 1 * B.ofLp 1) = (a * A.ofLp 0 + b * B.ofLp 0) ^ 2 + (a * A.ofLp 1 + b * B.ofLp 1) ^ 2 -/ ring
  have te {t}(T:t∈range 91):=H.te t (mem_range.1 T)
  --> te : ∀ {t : ℕ}, t ∈ range 91 → 0 < Numerics.Te t  ⊢ (long)
  rw [trs (fun k l=>uu k l _ _ _) fun k l=>by simp only [uu,Vc,Ve,Vz,add_comm,mul_comm,sub_sq_comm (Tz k)]]
  simp only [uu,e3,sme,←ove];constructor
  --> ⊢ IP (hg a A) (ga b B) = ov a b A B * (ka * kin a b (d2 A B) - ∑ x ∈ range 91, Tc x * sm (1 / (a + b)) (Numerics.Te x) (d2 (mid a b A B) (az (Tz x))))
  · refine ((((lapg h A B).cm ka).sub (HI.sum _ fun t T=>(tri h (te T).le A B (az (Tz t))).cm (Tc t))).eq (fun x=>?_) ?_).2
    --> x : Space
    --> ⊢ ka * (lap a A x * ga b B x) - ∑ i ∈ range 91, Tc i * (ga a A x * ga b B x * ga (Numerics.Te i) (az (Tz i)) x) = hg a A x * ga b B x
    · simp only [mul_left_comm (Tc _),←mul_sum,hg,UU,LL];/-> ⊢ ka * (lap a A x * ga b B x) - ga a A x * ga b B x * ∑ i ∈ range 91, Tc i * ga (Numerics.Te i) (az (Tz i)) x = (ka * lap a A x - (∑ x_1 ∈ range 91, Tc x_1 * ga (Numerics.Te x_1) (az (Tz x_1)) x) * ga a A x) * ga b B x -/ ring
    --> ⊢ ka * (ov a b A B * (a * b / (a + b) * (3 - 2 * (a * b / (a + b) * d2 A B)))) - ∑ i ∈ range 91, Tc i * (ov a b A B * sm (1 / (a + b)) (Numerics.Te i) (d2 (mid a b A B) (az (Tz i)))) = …
    · simp only [mul_left_comm (Tc _),←mul_sum,kin];/-> ⊢ … - ov a b A B * ∑ i ∈ range 91, Tc i * … = ov a b A B * (ka * (a * b / (a + b) * (3 - 2 * (a * b / (a + b) * d2 A B))) - …) -/ ring
  have p:HI (fun x=>(lap a A x*ga b B x+lap b B x*ga a A x)*UU x) (ov a b A B*∑t∈range 91,Tc t*(sm (1/(a+b)) (Numerics.Te t) (d2 (mid a b A B) (az (Tz t)))*(ku a b (Numerics.Te t) (d2 A B) (d2 A (az (Tz t))) (d2 B (az (Tz t)))+ku b a (Numerics.Te t) (d2 A B) (d2 B (az (Tz t))) (d2 A (az (Tz t)))))):=by
    refine (HI.sum _ fun t T=>((tril h (te T).le A B (az (Tz t))).add (tril (a:=b) (b:=a) (by linarith) (te T).le B A (az (Tz t)))).cm (Tc t)).eq (fun x=>?_) ?_
    --> x : Space
    --> ⊢ ∑ i ∈ range 91, Tc i * (lap a A x * ga b B x * ga (Numerics.Te i) (az (Tz i)) x + lap b B x * ga a A x * ga (Numerics.Te i) (az (Tz i)) x) = …
    · rw [UU,LL,mul_sum];sr t T;/-> t : ℕ;  hh✝ : t ∈ range 91;  T : t < 91  ⊢ Tc t * (lap a A x * ga b B x * ga (Numerics.Te t) (az (Tz t)) x + lap b B x * ga a A x * ga (Numerics.Te t) (az (Tz t)) x) = … * (Tc t * ga (Numerics.Te t) (az (Tz t)) x) -/ ring
    --> ⊢ ∑ i ∈ range 91, Tc i * (ov a b A B * sm (1 / (a + b)) (Numerics.Te i) (d2 (mid a b A B) (az (Tz i))) * ku a b (Numerics.Te i) (d2 A B) (d2 A (az (Tz i))) (d2 B (az (Tz i))) + ov b a B A * sm (1 / (b + a)) (Numerics.Te i) (d2 (mid b a B A) (az (Tz i))) * ku b a (Numerics.Te i) (d2 B A) (d2 B (az (Tz i))) (d2 A (az (Tz i)))) = ov a b A B * …
    rw [show mid b a B A= mid a b A B by simp only [mid,add_comm],show ov b a B A=ov a b A B by rw [ov,ov,gac,add_comm,mul_comm b],d2c B A,mul_sum,add_comm b];sr t T;/-> t : ℕ;  hh✝ : t ∈ range 91;  T : t < 91  ⊢ Tc t * (ov a b A B * … * … + ov a b A B * sm (1 / (a + b)) (Numerics.Te t) (d2 (mid a b A B) (az (Tz t))) * …) = ov a b A B * (Tc t * (sm (1 / (a + b)) (Numerics.Te t) (d2 (mid a b A B) (az (Tz t))) * (ku a b (Numerics.Te t) (d2 A B) (d2 A (az (Tz t))) (d2 B (az (Tz t))) + ku b a (Numerics.Te t) (d2 A B) (d2 B (az (Tz t))) (d2 A (az (Tz t)))))) -/ ring
  have q:HI (fun x=>ga a A x*ga b B x*(UU x*UU x)) (ov a b A B*∑k∈range 91,∑l∈range 91,Vc k l*sm (1/(a+b)) (Ve k l) (d2 (mid a b A B) (az (Vz k l)))):=by
    refine (HI.sum _ fun k K=>HI.sum _ fun l L=>(tri h (add_pos (te K) (te L)).le A B (az (Vz k l))).cm (Vc k l)).eq (fun x=>?_) ?_
    --> x : Space
    --> ⊢ ∑ i ∈ range 91, ∑ i_1 ∈ range 91, Vc i i_1 * (ga a A x * ga b B x * ga (Numerics.Te i + Numerics.Te i_1) (az (Vz i i_1)) x) = ga a A x * ga b B x * (UU x * UU x)
    · rw [UU,LL,sum_mul_sum];simp only [mul_sum];sr k K;sr l L
      --> k : ℕ;  hh✝¹ : k ∈ range 91;  K : k < 91;  l : ℕ;  hh✝ : l ∈ range 91;  L : l < 91
      --> ⊢ Vc k l * (ga a A x * ga b B x * ga (Numerics.Te k + Numerics.Te l) (az (Vz k l)) x) = ga a A x * ga b B x * (Tc k * ga (Numerics.Te k) (az (Tz k)) x * (Tc l * ga (Numerics.Te l) (az (Tz l)) x))
      have:=gmul (add_pos (H.te k K) (H.te l L)) (az (Tz k)) (az (Tz l)) x
      --> this : ga (Numerics.Te k) (az (Tz k)) x * ga (Numerics.Te l) (az (Tz l)) x = ga (Numerics.Te k * Numerics.Te l / (Numerics.Te k + Numerics.Te l)) (az (Tz l)) (az (Tz k)) * ga (Numerics.Te k + Numerics.Te l) (mid (Numerics.Te k) (Numerics.Te l) (az (Tz k)) (az (Tz l))) x
      rw [show mid (Numerics.Te k) (Numerics.Te l) (az (Tz k)) (az (Tz l))=az (Vz k l) by simp [mid,az,Vz]] at this
      --> this : … = … * ga (Numerics.Te k + Numerics.Te l) (az (Vz k l)) x
      rw [show Vc k l=Tc k*Tc l*ga (Numerics.Te k*Numerics.Te l/(Numerics.Te k+Numerics.Te l)) (az (Tz l)) (az (Tz k)) by simp [Vc,ga,d2,az]]
      --> ⊢ Tc k * Tc l * ga (Numerics.Te k * Numerics.Te l / (Numerics.Te k + Numerics.Te l)) (az (Tz l)) (az (Tz k)) * … = …
      linear_combination -(ga a A x*ga b B x*Tc k*Tc l)*this
    --> ⊢ ∑ i ∈ range 91, ∑ i_1 ∈ range 91, Vc i i_1 * (ov a b A B * sm (1 / (a + b)) (Numerics.Te i + Numerics.Te i_1) (d2 (mid a b A B) (az (Vz i i_1)))) = ov a b A B * …
    simp only [mul_sum,Ve];sr k K;sr l L;/-> k : ℕ;  hh✝¹ : k ∈ range 91;  K : k < 91;  l : ℕ;  hh✝ : l ∈ range 91;  L : l < 91  ⊢ Vc k l * (ov a b A B * sm (1 / (a + b)) (Numerics.Te k + Numerics.Te l) (d2 (mid a b A B) (az (Vz k l)))) = ov a b A B * (Vc k l * sm (1 / (a + b)) (Numerics.Te k + Numerics.Te l) (d2 (mid a b A B) (az (Vz k l)))) -/ ring
  exact (((((lala h A B).cm (ka^2)).sub (p.cm ka)).add q).eq (fun x=>by unfold hg;ring) (by ring)).2
def HL (i:ℕ)(x:Space):=hg (la 0 i) (LP 0 i) x+0.08*lob 0 i x
lemma la0 (H:Facts){i}(I:i<1568):0<la 0 i:=H.la 0 (by simp [nf]) i I
lemma Hrl (H:Facts)(i)(I:i<1568):Hr (lob 0 i) (HL i):=by
  have a:=la0 H I;have g:=gN a (LP 0 i)
  --> a : 0 < la 0 i;  g : Ni (ga (la 0 i) (LP 0 i))
  refine ⟨gN1 a _,(hgN H a _).add (g.cm _),fun f F=>?_⟩
  --> f : Space → ℝ;  F : N1 f  ⊢ HI (fm (lob 0 i) f) (IP (HL i) f)
  have r:=((g.cm 0.08).sub ((UUn H).mul g)).ip F.n
  --> r : HI (fun x => (8e-2 * ga (la 0 i) (LP 0 i) x - UU x * ga (la 0 i) (LP 0 i) x) * f x) (IP (fun x => 8e-2 * ga (la 0 i) (LP 0 i) x - UU x * ga (la 0 i) (LP 0 i) x) f)
  have:IP (HL i) f=_:=(((((lapN a (LP 0 i)).ip F.n).cm ka).add r).eq (fun x=>by unfold HL hg lob;ring) rfl).2
  --> this : IP (HL i) f = ka * IP (lap (la 0 i) (LP 0 i)) f + IP (fun x => 8e-2 * ga (la 0 i) (LP 0 i) x - UU x * ga (la 0 i) (LP 0 i) x) f
  exact (((ibp a (LP 0 i) F).cm (ka/2)).add r).eq (fun x=>by unfold fm lob;ring) (by rw [this];unfold IP;/-> ⊢ ka / 2 * (2 * ∫ (x : Space), lap (la 0 i) (LP 0 i) x * f x) + ∫ (x : Space), (fun x => 8e-2 * ga (la 0 i) (LP 0 i) x - UU x * ga (la 0 i) (LP 0 i) x) x * f x = (ka * ∫ (x : Space), lap (la 0 i) (LP 0 i) x * f x) + ∫ (x : Space), (fun x => 8e-2 * ga (la 0 i) (LP 0 i) x - UU x * ga (la 0 i) (LP 0 i) x) x * f x -/ ring)
lemma hi0 (a b y z r s o):hin2 0 a b y z r s o=Numerics.hint 0 a b y z r s o:=by
  simp only [hin2,Numerics.hint,if_true]
lemma smle {v e d:ℝ}(V:0<v)(E:0<e)(D:0≤d):|smm v e d|≤1:=by
  unfold smm;extract_lets f
  --> f : ℝ  ⊢ |f * √f * rexp (-(e * f * d))| ≤ 1
  have a:0<f:=by simp only [f];/-> ⊢ 0 < 1 / (1 + e * v) -/ positivity
  have b:f≤1:=div_le_one_of_le₀ (by nlinarith) (by positivity)
  rw [abs_of_nonneg (by positivity)]
  --> ⊢ f * √f * rexp (-(e * f * d)) ≤ 1
  exact mul_le_one₀ (mul_le_one₀ b (sqrt_nonneg _) (sqrt_le_one.2 b)) (exp_nonneg _) (exp_le_one_iff.2 (neg_nonpos.2 (by positivity)))
lemma usle (H:Facts){v r c:ℝ}(z)(V:0<v)(R:0≤ r)(C:0≤c):|uS v r z c-∑k∈range 91,(uu k k v r z+2*∑l∈range k,uu k l v r z)|≤20000*c:=by
  have e {k l}(K:k<91)(L:l<91):|uv k l v r z c-uu k l v r z|≤c:=by
    unfold uv;split_ifs with h
    --> h : Vab k l < c  ⊢ |0 - uu k l v r z| ≤ c
    · rw [zero_sub,abs_neg,uu,abs_mul];/-> ⊢ |Vc k l| * |smm v (Ve k l) (r + (z - Vz k l) ^ 2)| ≤ c -/ exact (mul_le_of_le_one_right (abs_nonneg _) (smle V (add_pos (H.te k K) (H.te l L)) (by positivity))).trans h.le
    --> h : ¬Vab k l < c  ⊢ |uu k l v r z - uu k l v r z| ≤ c
    · simpa using C
  have s {n}{f g:ℕ→ℝ}{c}(h:∀i<n,|f i-g i|≤c):|∑i∈range n,f i-∑i∈range n,g i|≤n*c:=by
    rw [←sum_sub_distrib];/-> ⊢ |∑ x ∈ range n, (f x - g x)| ≤ ↑n * c -/ exact (abs_sum_le_sum_abs _ _).trans ((sum_le_sum fun i I=>h i (mem_range.1 I)).trans (by simp))
  unfold uS;refine (s (c:=200*c) fun k K=>?_).trans (by push_cast;/-> ⊢ 91 * (200 * c) ≤ 20000 * c -/ linarith)
  --> k : ℕ;  K : k < 91  ⊢ |uv k k v r z c + 2 * ∑ l ∈ range k, uv k l v r z c - …| ≤ 200 * c
  have a:=abs_le.1 (e K K)
  --> a : -c ≤ uv k k v r z c - uu k k v r z ∧ uv k k v r z c - uu k k v r z ≤ c
  have b:=abs_le.1 (s (n:=k) fun l L=>e K (L.trans K))
  --> b : -(↑k * c) ≤ ∑ i ∈ range k, uv k i v r z c - ∑ i ∈ range k, uu k i v r z ∧ ∑ i ∈ range k, uv k i v r z c - ∑ i ∈ range k, uu k i v r z ≤ ↑k * c
  have d:(k:ℝ)*c≤91*c:= mul_le_mul_of_nonneg_right (by exact_mod_cast K.le) C
  rw [abs_le];/-> ⊢ -(200 * c) ≤ … ∧ uv k k v r z c + 2 * ∑ l ∈ range k, uv k l v r z c - (uu k k v r z + 2 * ∑ l ∈ range k, uu k l v r z) ≤ 200 * c -/ constructor <;> linarith [a.1,a.2,b.1,b.2]
lemma hi1 (H:Facts){a b y z r s o:ℝ}(h:0<a+b)(g:0≤a^2*r+b^2*s+2*a*b*o):|hin2 1 a b y z r s o-Numerics.hint 1 a b y z r s o|≤1e-17:=by
  have V:0<1/(a+b):=by positivity
  simp only [hin2,Numerics.hint,one_ne_zero,if_false,if_pos V]
  rw [←mul_sub,add_sub_add_left_eq_sub,abs_mul]
  generalize ovl a b _=O
  --> O : ℝ
  --> ⊢ |O| * |uS (1 / (a + b)) ((a ^ 2 * r + b ^ 2 * s + 2 * a * b * o) / (a + b) ^ 2) ((a * y + b * z) / (a + b)) (5e-22 / (|O| + 1e-40)) - ∑ k ∈ range 91, (uu k k (1 / (a + b)) ((a ^ 2 * r + b ^ 2 * s + 2 * a * b * o) / (a + b) ^ 2) ((a * y + b * z) / (a + b)) + 2 * ∑ l ∈ range k, uu k l (1 / (a + b)) ((a ^ 2 * r + b ^ 2 * s + 2 * a * b * o) / (a + b) ^ 2) ((a * y + b * z) / (a + b)))| ≤ 1e-17
  refine (mul_le_mul_of_nonneg_left (usle H _ V (by positivity) (by positivity)) (abs_nonneg _)).trans ?_
  --> ⊢ |O| * (20000 * (5e-22 / (|O| + 1e-40))) ≤ 1e-17
  rw [←mul_div_assoc,←mul_div_assoc,div_le_iff₀ (by positivity)];/-> ⊢ |O| * (20000 * 5e-22) ≤ 1e-17 * (|O| + 1e-40) -/ linarith [abs_nonneg O]
lemma bfle {M N:ℕ→ℕ→ℝ}(h:∀i<1568,∀j<1568,|M i j-(N i j-if i=j then 0.00000000000001568 else 0)|≤1e-17)(u):bf 1568 u u M≤bf 1568 u u N:=by
  have:∑i∈range 1568,∑j∈range 1568,(u i*(u j*M i j)+if i=j then 0.00000000000001568*u i^2 else 0)≤∑i∈range 1568,∑j∈range 1568,(u i*(u j*N i j)+5e-18*u i^2+5e-18*u j^2):=by
    refine sum_le_sum fun i I=>sum_le_sum fun j J=>?_
    --> i : ℕ;  I : i ∈ range 1568;  j : ℕ;  J : j ∈ range 1568  ⊢ … ≤ … + 5e-18 * u j ^ 2
    obtain ⟨a,b⟩:=abs_le.1 (h i (mem_range.1 I) j (mem_range.1 J))
    --> a : -1e-17 ≤ M i j - (N i j - if i = j then 1568e-17 else 0)
    --> b : M i j - (N i j - if i = j then 1568e-17 else 0) ≤ 1e-17
    have c:= mul_le_mul_of_nonneg_left a (sq_nonneg (u i-u j))
    --> c : (u i - u j) ^ 2 * -1e-17 ≤ (u i - u j) ^ 2 * (M i j - (N i j - if i = j then 1568e-17 else 0))
    have d:= mul_le_mul_of_nonneg_left b (sq_nonneg (u i+u j))
    --> d : (u i + u j) ^ 2 * (M i j - (N i j - if i = j then 1568e-17 else 0)) ≤ (u i + u j) ^ 2 * 1e-17
    by_cases e:i=j
    --> e : i = j
    · subst e;simp only [if_true] at c d ⊢;/-> J : i ∈ range 1568;  a : -1e-17 ≤ M i i - (N i i - if i = i then 1568e-17 else 0);  b : M i i - (N i i - if i = i then 1568e-17 else 0) ≤ 1e-17;  c : (u i - u i) ^ 2 * -1e-17 ≤ (u i - u i) ^ 2 * (M i i - (N i i - 1568e-17));  d : (u i + u i) ^ 2 * (M i i - (N i i - 1568e-17)) ≤ (u i + u i) ^ 2 * 1e-17  ⊢ u i * (u i * M i i) + 1568e-17 * u i ^ 2 ≤ u i * (u i * N i i) + 5e-18 * u i ^ 2 + 5e-18 * u i ^ 2 -/ linarith only [c,d]
    --> e : ¬i = j
    · simp only [if_neg e] at c d ⊢;/-> c : (u i - u j) ^ 2 * -1e-17 ≤ (u i - u j) ^ 2 * (M i j - (N i j - 0));  d : (u i + u j) ^ 2 * (M i j - (N i j - 0)) ≤ (u i + u j) ^ 2 * 1e-17  ⊢ u i * (u j * M i j) + 0 ≤ u i * (u j * N i j) + 5e-18 * u i ^ 2 + 5e-18 * u j ^ 2 -/ linarith only [c,d]
  simp only [sum_add_distrib,sum_ite_eq,sum_ite_mem,inter_self,sum_const,card_range,nsmul_eq_mul] at this
  --> this : ∑ x ∈ range 1568, ∑ x_1 ∈ range 1568, u x * (u x_1 * M x x_1) + ∑ x ∈ range 1568, 1568e-17 * u x ^ 2 ≤ ∑ x ∈ range 1568, ∑ x_1 ∈ range 1568, u x * (u x_1 * N x x_1) + ∑ x ∈ range 1568, ↑1568 * (5e-18 * u x ^ 2) + ↑1568 * ∑ x ∈ range 1568, 5e-18 * u x ^ 2
  simp only [←mul_sum,Nat.cast_ofNat] at this
  --> this : ∑ x ∈ range 1568, u x * ∑ i ∈ range 1568, u i * M x i + 1568e-17 * ∑ i ∈ range 1568, u i ^ 2 ≤ ∑ x ∈ range 1568, u x * ∑ i ∈ range 1568, u i * N x i + 1568 * (5e-18 * ∑ i ∈ range 1568, u i ^ 2) + 1568 * (5e-18 * ∑ i ∈ range 1568, u i ^ 2)
  unfold bf;/-> ⊢ ∑ i ∈ range 1568, u i * ∑ j ∈ range 1568, u j * M i j ≤ ∑ i ∈ range 1568, u i * ∑ j ∈ range 1568, u j * N i j -/ linarith only [this]
lemma bfbf (n m)(v:ℕ→ℝ)(Z:ℕ→ℕ→ℝ)(M):bf n v v (fun k l=>bf m (Z k) (Z l) M)=bf m (fun i=>∑k∈range n,v k*Z k i) (fun i=>∑k∈range n,v k*Z k i) M:=by
  have e (w:ℕ→ℝ):∑k∈range n,v k*bf m (Z k) w M=bf m (fun i=>∑k∈range n,v k*Z k i) w M:=by
    simp only [bf,sum_mul];rw [sum_comm];sr k K;rw [mul_sum];/-> k : ℕ;  hh✝ : k ∈ range n;  K : k < n  ⊢ ∑ i ∈ range m, v k * (Z k i * ∑ j ∈ range m, w j * M i j) = ∑ x ∈ range m, v k * Z k x * ∑ j ∈ range m, w j * M x j -/ simp only [mul_assoc]
  rw [←e,bf];sr k K;refine congrArg _ ?_
  --> k : ℕ;  hh✝ : k ∈ range n;  K : k < n
  --> ⊢ ∑ j ∈ range n, v j * bf m (Z k) (Z j) M = bf m (Z k) (fun i => ∑ k ∈ range n, v k * Z k i) M
  simp only [bf,sum_mul,mul_sum];rw [sum_comm];sr i I;rw [sum_comm];sr j J;sr l L;/-> i : ℕ;  hh✝² : i ∈ range m;  I : i < m;  j : ℕ;  hh✝¹ : j ∈ range m;  J : j < m;  l : ℕ;  hh✝ : l ∈ range n;  L : l < n  ⊢ v l * (Z k i * (Z l j * M i j)) = Z k i * (v l * Z l j * M i j) -/ ring
lemma mats (H:Facts){i j}(I:i<1568)(J:j<1568):IP (lob 0 i) (lob 0 j)= mS i j∧IP (lob 0 i) (HL j)= mH i j∧|IP (HL i) (HL j)+0.055*IP (lob 0 i) (HL j)-(mB i j-if i=j then 0.00000000000001568 else 0)|≤1e-17:=by
  have n {i}(I:i<1568):Ni (lob 0 i):=gN (la0 H I) _
  have m {i}(I:i<1568):=hgN H (la0 H I) (LP 0 i)
  --> m : ∀ {i : ℕ}, i < 1568 → Ni (hg (la 0 i) (LP 0 i))
  have s:IP (lob 0 i) (lob 0 j)=OV 0 i j:=(gg (add_pos (la0 H I) (la0 H J)) _ _).2
  have e {i f}(I:i<1568)(F:Ni f):IP (HL i) f=IP (hg (la 0 i) (LP 0 i)) f+0.08*IP (lob 0 i) f:=((((m I).ip F).add (((n I).ip F).cm _)).eq (fun x=>by unfold HL;ring) rfl).2
  have y:IP (HL i) (lob 0 j)=IP (HL j) (lob 0 i):=by rw [←((Hrl H i I).c _ (Hrl H j J).a).2,←((Hrl H j J).c _ (Hrl H i I).a).2,fms]
  have c {i j}(I:i<1568)(J:j≤ i):hcl (cx i j) 0=IP (hg (la 0 i) (LP 0 i)) (lob 0 j)∧|hcl (cx i j) 1-IP (hg (la 0 i) (LP 0 i)) (hg (la 0 j) (LP 0 j))|≤1e-17:=by
    obtain ⟨a,b,c,d,e,f,g⟩:=H.cl i I j (by omega)
    --> a : la 0 (ri (cx i j)) = la 0 i;  b : la 0 (rj (cx i j)) = la 0 j;  c : lz 0 (ri (cx i j)) = lz 0 i
    --> d : lz 0 (rj (cx i j)) = lz 0 j;  e : dt (ri (cx i j)) (ri (cx i j)) = dt i i
    --> f : dt (rj (cx i j)) (rj (cx i j)) = dt j j;  g : dt (ri (cx i j)) (rj (cx i j)) = dt i j
    simp only [hcl,hij,a,b,c,d,e,f,g]
    --> ⊢ hin2 0 (la 0 i) (la 0 j) (lz 0 i) (lz 0 j) (dt i i) (dt j j) (dt i j) = IP (hg (la 0 i) (LP 0 i)) (lob 0 j) ∧ |hin2 1 (la 0 i) (la 0 j) (lz 0 i) (lz 0 j) (dt i i) (dt j j) (dt i j) - …| ≤ 1e-17
    have:=hints H (add_pos (la0 H I) (la0 H (J.trans_lt I))) (LP 0 i) (LP 0 j);rw [this.2,hi0];/-> ⊢ hint 0 (la 0 i) (la 0 j) (lz 0 i) (lz 0 j) (dt i i) (dt j j) (dt i j) = IP (hg (la 0 i) (LP 0 i)) (lob 0 j) ∧ |… - hint 1 (la 0 i) (la 0 j) ((LP 0 i).ofLp 2) ((LP 0 j).ofLp 2) ((LP 0 i).ofLp 0 * (LP 0 i).ofLp 0 + (LP 0 i).ofLp 1 * (LP 0 i).ofLp 1) ((LP 0 j).ofLp 0 * (LP 0 j).ofLp 0 + (LP 0 j).ofLp 1 * (LP 0 j).ofLp 1) ((LP 0 i).ofLp 0 * (LP 0 j).ofLp 0 + (LP 0 i).ofLp 1 * (LP 0 j).ofLp 1)| ≤ 1e-17 -/ exact ⟨this.1.symm,hi1 H (add_pos (la0 H I) (la0 H (J.trans_lt I))) (by unfold dt;/-> ⊢ 0 ≤ la 0 i ^ 2 * (lx 0 i * lx 0 i + ly 0 i * ly 0 i) + la 0 j ^ 2 * (lx 0 j * lx 0 j + ly 0 j * ly 0 j) + 2 * la 0 i * la 0 j * (lx 0 i * lx 0 j + ly 0 i * ly 0 j) -/ linarith [sq_nonneg (la 0 i*lx 0 i+la 0 j*lx 0 j),sq_nonneg (la 0 i*ly 0 i+la 0 j*ly 0 j)])⟩
  rw [e I (n J),e J (n I),IPs (lob 0 j),s] at y
  --> y : IP (hg (la 0 i) (LP 0 i)) (lob 0 j) + 8e-2 * OV 0 i j = IP (hg (la 0 j) (LP 0 j)) (lob 0 i) + 8e-2 * OV 0 i j
  rw [e I (Hrl H j J).b,IPs _ (HL j),IPs _ (HL j),e J (n I),e J (m I),IPs (lob 0 j),IPs (lob 0 j),s]
  --> ⊢ OV 0 i j = mS i j ∧ IP (hg (la 0 j) (LP 0 j)) (lob 0 i) + 8e-2 * OV 0 i j = mH i j ∧ |IP (hg (la 0 j) (LP 0 j)) (hg (la 0 i) (LP 0 i)) + 8e-2 * IP (hg (la 0 i) (LP 0 i)) (lob 0 j) + 8e-2 * (IP (hg (la 0 j) (LP 0 j)) (lob 0 i) + 8e-2 * OV 0 i j) + 55e-3 * (IP (hg (la 0 j) (LP 0 j)) (lob 0 i) + 8e-2 * OV 0 i j) - …| ≤ 1e-17
  refine ⟨rfl,?_⟩;rw [mB,add_sub_cancel_right,abs_le];unfold mH h0;split_ifs with l
  --> l : j ≤ i
  --> ⊢ … = hcl (cx i j) 0 + 8e-2 * OV 0 i j ∧ -1e-17 ≤ … - (hcl (cx i j) 1 + 0.215 * hcl (cx i j) 0 + 108e-4 * OV 0 i j) ∧ IP (hg (la 0 j) (LP 0 j)) (hg (la 0 i) (LP 0 i)) + 8e-2 * IP (hg (la 0 i) (LP 0 i)) (lob 0 j) + 8e-2 * (IP (hg (la 0 j) (LP 0 j)) (lob 0 i) + 8e-2 * OV 0 i j) + 55e-3 * (IP (hg (la 0 j) (LP 0 j)) (lob 0 i) + 8e-2 * OV 0 i j) - (hcl (cx i j) 1 + 0.215 * hcl (cx i j) 0 + 108e-4 * OV 0 i j) ≤ 1e-17
  · have w:=abs_le.1 (c I l).2;rw [(c I l).1,IPs _ (hg (la 0 i) _)];refine ⟨?_,?_,?_⟩ <;> linarith [w.1,w.2]
  --> l : ¬j ≤ i
  --> ⊢ … = hcl (cx j i) 0 + 8e-2 * OV 0 i j ∧ -1e-17 ≤ … - (hcl (cx j i) 1 + 0.215 * hcl (cx j i) 0 + 108e-4 * OV 0 i j) ∧ IP (hg (la 0 j) (LP 0 j)) (hg (la 0 i) (LP 0 i)) + 8e-2 * IP (hg (la 0 i) (LP 0 i)) (lob 0 j) + 8e-2 * (IP (hg (la 0 j) (LP 0 j)) (lob 0 i) + 8e-2 * OV 0 i j) + 55e-3 * (IP (hg (la 0 j) (LP 0 j)) (lob 0 i) + 8e-2 * OV 0 i j) - (hcl (cx j i) 1 + 0.215 * hcl (cx j i) 0 + 108e-4 * OV 0 i j) ≤ 1e-17
  · have w:=abs_le.1 (c J (not_le.1 l).le).2;rw [(c J (not_le.1 l).le).1];/-> w : -1e-17 ≤ hcl (cx j i) 1 - IP (hg (la 0 j) (LP 0 j)) (hg (la 0 i) (LP 0 i)) ∧ hcl (cx j i) 1 - IP (hg (la 0 j) (LP 0 j)) (hg (la 0 i) (LP 0 i)) ≤ 1e-17  ⊢ … = IP (hg (la 0 j) (LP 0 j)) (lob 0 i) + 8e-2 * OV 0 i j ∧ -1e-17 ≤ … - (hcl (cx j i) 1 + 0.215 * IP (hg (la 0 j) (LP 0 j)) (lob 0 i) + 108e-4 * OV 0 i j) ∧ … - (hcl (cx j i) 1 + 0.215 * IP (hg (la 0 j) (LP 0 j)) (lob 0 i) + 108e-4 * OV 0 i j) ≤ 1e-17 -/ refine ⟨?_,?_,?_⟩ <;> linarith [w.1,w.2]
lemma apr (H:Facts){f u}(F:N1 f)(h:HI (fm f f) u):0≤u+∑t∈range 402,mr t*IP (lob 0 (182+t)) f^2:=by
  have a {t}(T:t∈range 402):0<la 0 (182+t):=la0 H (by rw [mem_range] at T;/-> t : ℕ;  T : t < 402  ⊢ 182 + t < 1568 -/ omega)
  have:=(HI.sum _ fun t T=>((((gN (a T) (LP 0 (182+t))).ip F.gr).cm (1/2)).sub (((gN (a T) (LP 0 (182+t))).ip (F.n.mul F.n)).cm (la 0 (182+t)))).cm (pc t)).le h fun x=>by
    --> x : Space
    --> ⊢ ∑ i ∈ range 402, pc i * (1 / 2 * (ga (la 0 (182 + i)) (LP 0 (182 + i)) x * gr f x) - la 0 (182 + i) * (ga (la 0 (182 + i)) (LP 0 (182 + i)) x * (f x * f x))) ≤ fm f f x
    have e (w):∑t∈range 402,xc w t*exp (-xe t*((x 0-xx t)^2+(x 1-xy t)^2+(x 2-xz t)^2))=∑t∈range 402,(if w=0 then -pc t else pc t*la 0 (182+t))*lob 0 (182+t) x:=by sr t T;simp only [xc,xe,xx,xy,xz,if_pos T];/-> t : ℕ;  hh✝ : t ∈ range 402;  T : t < 402  ⊢ … * rexp (-la 0 (182 + t) * ((x.ofLp 0 - lx 0 (182 + t)) ^ 2 + (x.ofLp 1 - ly 0 (182 + t)) ^ 2 + (x.ofLp 2 - lz 0 (182 + t)) ^ 2)) = (if w = 0 then -pc t else pc t * la 0 (182 + t)) * lob 0 (182 + t) x -/ rfl
    have p:=g3k H (w:=0) (by simp) (x 0) (x 1) (x 2);have q:=g3k H (w:=1) (by simp) (x 0) (x 1) (x 2)
    --> p : 0 ≤ G3 0 (x.ofLp 0) (x.ofLp 1) (x.ofLp 2);  q : 0 ≤ G3 1 (x.ofLp 0) (x.ofLp 1) (x.ofLp 2)
    rw [G3,show xn 0=402 from rfl,e] at p;rw [G3,show xn 1=402+91 from rfl,sum_range_add,e] at q
    --> p : 0 ≤ xk 0 + ∑ t ∈ range 402, (if 0 = 0 then -pc t else pc t * la 0 (182 + t)) * lob 0 (182 + t) x
    --> q : 0 ≤ xk 1 + (∑ t ∈ range 402, (if 1 = 0 then -pc t else pc t * la 0 (182 + t)) * lob 0 (182 + t) x + ∑ x_1 ∈ range 91, xc 1 (402 + x_1) * rexp (-xe (402 + x_1) * ((x.ofLp 0 - xx (402 + x_1)) ^ 2 + (x.ofLp 1 - xy (402 + x_1)) ^ 2 + (x.ofLp 2 - xz (402 + x_1)) ^ 2)))
    have u:∑t∈range 91,xc 1 (402+t)*exp (-xe (402+t)*((x 0-xx (402+t))^2+(x 1-xy (402+t))^2+(x 2-xz (402+t))^2))= -UU x:=by simp [xc,xe,xx,xy,xz,UU,LL,ga,d2,az]
    rw [u] at q;simp only [xk,if_true,one_ne_zero,if_false] at p q
    --> p : 0 ≤ 0.999928 + ∑ x_1 ∈ range 402, -pc x_1 * lob 0 (182 + x_1) x
    --> q : 0 ≤ 8e-2 + (∑ x_1 ∈ range 402, pc x_1 * la 0 (182 + x_1) * lob 0 (182 + x_1) x + -UU x)
    have g:0≤gr f x:= sum_nonneg fun _ _=>mul_self_nonneg _
    refine le_trans (b:=(∑t∈range 402,-pc t*lob 0 (182+t) x)*(-gr f x/2)-(∑t∈range 402,pc t*la 0 (182+t)*lob 0 (182+t) x)*f x^2) (le_of_eq ?_) ?_
    --> ⊢ … = (∑ t ∈ range 402, -pc t * lob 0 (182 + t) x) * (-gr f x / 2) - (∑ t ∈ range 402, pc t * la 0 (182 + t) * lob 0 (182 + t) x) * f x ^ 2
    · rw [sum_mul,sum_mul,←sum_sub_distrib];sr t T;unfold lob;/-> t : ℕ;  hh✝ : t ∈ range 402;  T : t < 402  ⊢ pc t * (1 / 2 * (ga (la 0 (182 + t)) (LP 0 (182 + t)) x * gr f x) - la 0 (182 + t) * (ga (la 0 (182 + t)) (LP 0 (182 + t)) x * (f x * f x))) = -pc t * ga (la 0 (182 + t)) (LP 0 (182 + t)) x * (-gr f x / 2) - pc t * la 0 (182 + t) * ga (la 0 (182 + t)) (LP 0 (182 + t)) x * f x ^ 2 -/ ring
    --> ⊢ (∑ t ∈ range 402, -pc t * lob 0 (182 + t) x) * (-gr f x / 2) - (∑ t ∈ range 402, pc t * la 0 (182 + t) * lob 0 (182 + t) x) * f x ^ 2 ≤ fm f f x
    rw [fm,←gr,ka];/-> ⊢ … ≤ 0.999928 / 2 * gr f x + (8e-2 - UU x) * (f x * f x) -/ linarith [mul_nonneg g p,mul_nonneg (sq_nonneg (f x)) q]
  --> this : ∑ i ∈ range 402, pc i * (1 / 2 * IP (ga (la 0 (182 + i)) (LP 0 (182 + i))) (gr f) - la 0 (182 + i) * IP (ga (la 0 (182 + i)) (LP 0 (182 + i))) fun x => f x * f x) ≤ u
  refine le_trans ?_ (add_le_add this le_rfl);rw [←sum_add_distrib];refine sum_nonneg fun t T=>?_
  --> t : ℕ;  T : t ∈ range 402
  --> ⊢ 0 ≤ pc t * (1 / 2 * IP (ga (la 0 (182 + t)) (LP 0 (182 + t))) (gr f) - la 0 (182 + t) * IP (ga (la 0 (182 + t)) (LP 0 (182 + t))) fun x => f x * f x) + mr t * IP (lob 0 (182 + t)) f ^ 2
  have:= mul_le_mul_of_nonneg_left (poin (a T) (LP 0 (182+t)) F) (H.pc t (mem_range.1 T)).1
  --> this : pc t * (la 0 (182 + t) * ∫ (x : Space), ga (la 0 (182 + t)) (LP 0 (182 + t)) x * (f x * f x)) ≤ pc t * ((1 / 2 * ∫ (x : Space), ga (la 0 (182 + t)) (LP 0 (182 + t)) x * gr f x) + la 0 (182 + t) / vol (la 0 (182 + t)) * (∫ (x : Space), ga (la 0 (182 + t)) (LP 0 (182 + t)) x * f x) ^ 2)
  simp only [IP,mr,lob,show vo=vol from rfl];/-> ⊢ 0 ≤ pc t * ((1 / 2 * ∫ (x : Space), ga (la 0 (182 + t)) (LP 0 (182 + t)) x * gr f x) - la 0 (182 + t) * ∫ (x : Space), ga (la 0 (182 + t)) (LP 0 (182 + t)) x * (f x * f x)) + pc t * (la 0 (182 + t) / vol (la 0 (182 + t))) * (∫ (x : Space), ga (la 0 (182 + t)) (LP 0 (182 + t)) x * f x) ^ 2 -/ linarith
def chi (p:ℕ):=LL 182 (Co p) (lob 0)
lemma chiN (H:Facts)(p):Ni (chi p):=LLn (fun i _=>(Hrl H i (by omega)).a.n) _
lemma oneb (H:Facts){f}(F:N1 f):∑p∈range 64,∑q∈range 64,oA p q*(IP (chi p) f*IP (chi q) f)≤∫x,ka/2*gr f x+(0.135-UU x)*f x^2:=by
  have n (i)(I:i<1568):=(Hrl H i I).a.n
  --> n : ∀ i < 1568, Ni (lob 0 i)
  have n' (i)(I:i<584):=n i (by omega)
  --> n' : ∀ i < 584, Ni (lob 0 i)
  have m (i)(I:i<1568):=(Hrl H i I).b
  --> m : ∀ i < 1568, Ni (HL i)
  obtain ⟨v,hv⟩:∃v:ℕ→ℝ,∀k,v k=∑i∈range 584,mF k i*IP (lob 0 i) f:=⟨_,fun _=>rfl⟩
  have Z (k)(_:k<466):=HrL (Hrl H) (oZ k)
  --> Z : ∀ k < 466, Hr (LL 1568 (oZ k) (lob 0)) (LL 1568 (oZ k) HL)
  have Zn (k K):=(Z k K).a.n
  --> Zn : ∀ k < 466, Ni (LL 1568 (oZ k) (lob 0))
  have Zm (k K):=(Z k K).b
  --> Zm : ∀ k < 466, Ni (LL 1568 (oZ k) HL)
  have Y (k)(_:k<466):=LLn n' (FY k)
  --> Y : ∀ k < 466, Ni (LL 584 (FY k) (lob 0))
  have X:=HrL Z v;have Φ:=LLn Y v
  --> X : Hr (LL 466 v fun i => LL 1568 (oZ i) (lob 0)) (LL 466 v fun i => LL 1568 (oZ i) HL)
  --> Φ : Ni (LL 466 v fun i => LL 584 (FY i) (lob 0))
  have e1:=IPl (C:=v) Y Φ fun k K=>IPr Y (Y k K) fun l L=>IPl n' (Y l L) fun i I=>IPr n' (n' i I) fun j J=>(mats H (by omega) (by omega)).1
  --> e1 : IP (LL 466 v fun i => LL 584 (FY i) (lob 0)) (LL 466 v fun i => LL 584 (FY i) (lob 0)) = ∑ i ∈ range 466, v i * ∑ i_1 ∈ range 466, v i_1 * ∑ i_2 ∈ range 584, FY i i_2 * ∑ i ∈ range 584, FY i_1 i * mS i_2 i
  have e2:=IPl (C:=v) Y X.b fun k K=>IPr Zm (Y k K) fun l L=>IPl n' (Zm l L) fun i I=>IPr m (n' i I) fun j J=>(mats H (by omega) J).2.1
  --> e2 : IP (LL 466 v fun i => LL 584 (FY i) (lob 0)) (LL 466 v fun i => LL 1568 (oZ i) HL) = ∑ i ∈ range 466, v i * ∑ i_1 ∈ range 466, v i_1 * ∑ i_2 ∈ range 584, FY i i_2 * ∑ i ∈ range 1568, oZ i_1 i * mH i_2 i
  have e3:=IPl (C:=v) Zn X.b fun k K=>IPr Zm (Zn k K) fun l L=>IPl n (Zm l L) fun i I=>IPr m (n i I) fun j J=>rfl
  --> e3 : IP (LL 466 v fun i => LL 1568 (oZ i) (lob 0)) (LL 466 v fun i => LL 1568 (oZ i) HL) = ∑ i ∈ range 466, v i * ∑ i_1 ∈ range 466, v i_1 * ∑ i_2 ∈ range 1568, oZ i i_2 * ∑ i ∈ range 1568, oZ i_1 i * IP (lob 0 i_2) (HL i)
  have e4:=IPl (C:=v) Zm X.b fun k K=>IPr Zm (Zm k K) fun l L=>IPl m (Zm l L) fun i I=>IPr m (m i I) fun j J=>rfl
  --> e4 : IP (LL 466 v fun i => LL 1568 (oZ i) HL) (LL 466 v fun i => LL 1568 (oZ i) HL) = ∑ i ∈ range 466, v i * ∑ i_1 ∈ range 466, v i_1 * ∑ i_2 ∈ range 1568, oZ i i_2 * ∑ i ∈ range 1568, oZ i_1 i * IP (HL i_2) (HL i)
  have e5:=IPl (C:=v) (M:=fun k=>∑l∈range 466,v l*oY k l) Y F.n fun k K=>(IPl n' F.n fun _ _=>rfl).trans (by simp only [FY,hv,sum_mul];rw [sum_comm];sr i I;sr j J;/-> k : ℕ;  K : k < 466;  i : ℕ;  hh✝¹ : i ∈ range 466;  I : i < 466;  j : ℕ;  hh✝ : j ∈ range 584;  J : j < 584  ⊢ oY k i * mF i j * IP (lob 0 j) f = mF i j * IP (lob 0 j) f * oY k i -/ ring)
  --> e5 : IP (LL 466 v fun i => LL 584 (FY i) (lob 0)) f = ∑ i ∈ range 466, v i * ∑ l ∈ range 466, v l * oY i l
  have e6 (t)(T:t<402):=IPr (C:=v) Zn (n (182+t) (by omega)) fun k K=>IPr n (n (182+t) (by omega)) fun j J=>(mats H (by omega) J).1
  --> e6 : ∀ t < 402, IP (lob 0 (182 + t)) (LL 466 v fun i => LL 1568 (oZ i) (lob 0)) = ∑ i ∈ range 466, v i * ∑ i_1 ∈ range 1568, oZ i i_1 * mS (182 + t) i_1
  generalize LL 466 v (fun k=>LL 1568 (oZ k) (lob 0))=x at *
  --> x : Space → ℝ;  X : Hr x (LL 466 v fun i => LL 1568 (oZ i) HL)
  --> e3 : IP x (LL 466 v fun i => LL 1568 (oZ i) HL) = ∑ i ∈ range 466, v i * ∑ i_1 ∈ range 466, v i_1 * ∑ i_2 ∈ range 1568, oZ i i_2 * ∑ i ∈ range 1568, oZ i_1 i * IP (lob 0 i_2) (HL i)
  --> e6 : ∀ t < 402, IP (lob 0 (182 + t)) x = ∑ i ∈ range 466, v i * ∑ i_1 ∈ range 1568, oZ i i_1 * mS (182 + t) i_1
  generalize LL 466 v (fun k=>LL 1568 (oZ k) HL)=h at *
  --> h : Space → ℝ
  --> e2 : IP (LL 466 v fun i => LL 584 (FY i) (lob 0)) h = ∑ i ∈ range 466, v i * ∑ i_1 ∈ range 466, v i_1 * ∑ i_2 ∈ range 584, FY i i_2 * ∑ i ∈ range 1568, oZ i_1 i * mH i_2 i
  --> e4 : IP h h = ∑ i ∈ range 466, v i * ∑ i_1 ∈ range 466, v i_1 * ∑ i_2 ∈ range 1568, oZ i i_2 * ∑ i ∈ range 1568, oZ i_1 i * IP (HL i_2) (HL i)
  --> X : Hr x h
  --> e3 : IP x h = ∑ i ∈ range 466, v i * ∑ i_1 ∈ range 466, v i_1 * ∑ i_2 ∈ range 1568, oZ i i_2 * ∑ i ∈ range 1568, oZ i_1 i * IP (lob 0 i_2) (HL i)
  generalize LL 466 v (fun k=>LL 584 (FY k) (lob 0))=φ at *
  --> φ : Space → ℝ;  Φ : Ni φ
  --> e1 : IP φ φ = ∑ i ∈ range 466, v i * ∑ i_1 ∈ range 466, v i_1 * ∑ i_2 ∈ range 584, FY i i_2 * ∑ i ∈ range 584, FY i_1 i * mS i_2 i
  --> e5 : IP φ f = ∑ i ∈ range 466, v i * ∑ l ∈ range 466, v l * oY i l
  --> e2 : IP φ h = ∑ i ∈ range 466, v i * ∑ i_1 ∈ range 466, v i_1 * ∑ i_2 ∈ range 584, FY i i_2 * ∑ i ∈ range 1568, oZ i_1 i * mH i_2 i
  have p (k):pd k (fun y=>f y-x y)=fun y=>pd k f y-pd k x y:=by ext y;/-> y : Space  ⊢ pd k (fun y => f y - x y) y = pd k f y - pd k x y -/ simp [pd,fderiv_fun_sub (F.d y) (X.a.d y)]
  have D:N1 fun y=>f y-x y:=⟨F.d.sub X.a.d,F.n.sub X.a.n,fun k=>p k▸(F.p k).sub (X.a.p k)⟩
  have E:Ni fun x=>ka/2*gr f x+(0.135-UU x)*f x^2:=((F.gr.cm (ka/2)).add (((F.n.cm 0.135).sub ((UUn H).mul F.n)).mul F.n)).eq fun x=>by ring
  have A:=apr H D (((((hi E.i).sub ((F.n.ip F.n).cm 0.055)).sub ((X.c f F).cm 2)).add (X.c x X.a)).eq (fun y=>by simp only [fm,p,gr,Fin.sum_univ_three];ring) rfl)
  --> A : 0 ≤ (∫ (x : Space), ka / 2 * gr f x + (0.135 - UU x) * f x ^ 2) - 55e-3 * IP f f - 2 * IP h f + IP h x + ∑ t ∈ range 402, mr t * (IP (lob 0 (182 + t)) fun y => f y - x y) ^ 2
  have B:=(((((F.n.ip F.n).cm 0.055).sub ((Φ.ip F.n).cm 2)).add ((X.b.ip F.n).cm 2)).add ((((Φ.ip Φ).sub ((Φ.ip X.b).cm 2)).add (X.b.ip X.b)).cm (200/11))).nn fun y=>by linarith [sq_nonneg (0.055*f y-φ y+h y)]
  --> B : 0 ≤ 55e-3 * IP f f - 2 * IP φ f + 2 * IP h f + 200 / 11 * (IP φ φ - 2 * IP φ h + IP h h)
  have e7:∑t∈range 402,mr t*IP (lob 0 (182+t)) (fun y=>f y-x y)^2=bf 466 v v fun k l=>∑t∈range 402,mr t*(mV k t*mV l t):=by
    simp only [bf,mul_sum];rw [rot];sr t T
    --> t : ℕ;  hh✝ : t ∈ range 402;  T : t < 402
    --> ⊢ … = ∑ i ∈ range 466, ∑ j ∈ range 466, v i * (v j * (mr t * (mV i t * mV j t)))
    have g:=n (182+t) (by omega)
    --> g : Ni (lob 0 (182 + t))
    have:IP (lob 0 (182+t)) (fun y=>f y-x y)=∑k∈range 466,v k*mV k t:=by
      refine (((g.ip F.n).sub (g.ip X.a.n)).eq (fun y=>by ring) ?_).2
      --> ⊢ IP (lob 0 (182 + t)) f - IP (lob 0 (182 + t)) x = ∑ k ∈ range 466, v k * mV k t
      simp only [e6 t T,mV,mul_sub,sum_sub_distrib,sub_left_inj]
      --> ⊢ IP (lob 0 (182 + t)) f = ∑ x ∈ range 466, v x * (dl x (64 + t) / pn t)
      have:=(H.pc t T).2
      --> this : 0 < pn t
      simp [dl,ite_div,show 64+t<466 by omega];simp [hv,mF,show 182+t<584 by omega];/-> ⊢ IP (lob 0 (182 + t)) f = pn t * IP (lob 0 (182 + t)) f * (pn t)⁻¹ -/ field_simp
    rw [this,sq,sum_mul_sum];simp only [mul_sum];sr i I;sr j J;/-> i : ℕ;  hh✝¹ : i ∈ range 466;  I : i < 466;  j : ℕ;  hh✝ : j ∈ range 466;  J : j < 466  ⊢ mr t * (v i * mV i t * (v j * mV j t)) = v i * (v j * (mr t * (mV i t * mV j t))) -/ ring
  have ba (n C D)(M N:ℕ→ℕ→ℝ):bf n C D (fun i j=>M i j+N i j)=bf n C D M+bf n C D N:=by simp only [bf,mul_add,sum_add_distrib]
  have bs (n C D)(M N:ℕ→ℕ→ℝ):bf n C D (fun i j=>M i j-N i j)=bf n C D M-bf n C D N:=by simp only [bf,mul_sub,sum_sub_distrib]
  have bm (n C D c)(M:ℕ→ℕ→ℝ):bf n C D (fun i j=>c*M i j)=c*bf n C D M:=by simp only [bf,mul_sum];sr i I;sr j J;/-> i : ℕ;  hh✝¹ : i ∈ range n;  I : i < n;  j : ℕ;  hh✝ : j ∈ range n;  J : j < n  ⊢ C i * (D j * (c * M i j)) = c * (C i * (D j * M i j)) -/ ring
  have e8 (k l):∑i∈range 1568,oZ k i*BZ l i=bf 1568 (oZ k) (oZ l) mB:= rfl
  have e0:=bfle (fun i I j J=>(mats H I J).2.2) (fun i=>∑k∈range 466,v k*oZ k i)
  --> e0 : (bf 1568 (fun i => ∑ k ∈ range 466, v k * oZ k i) (fun i => ∑ k ∈ range 466, v k * oZ k i) fun i j => IP (HL i) (HL j) + 55e-3 * IP (lob 0 i) (HL j)) ≤ bf 1568 (fun i => ∑ k ∈ range 466, v k * oZ k i) (fun i => ∑ k ∈ range 466, v k * oZ k i) mB
  rw [←bfbf,←bfbf] at e0;simp only [ba,bm] at e0
  --> e0 : ((bf 466 v v fun i j => bf 1568 (oZ i) (oZ j) fun i j => IP (HL i) (HL j)) + 55e-3 * bf 466 v v fun i j => bf 1568 (oZ i) (oZ j) fun i j => IP (lob 0 i) (HL j)) ≤ bf 466 v v fun k l => bf 1568 (oZ k) (oZ l) mB
  have ps {n M}(h:psd n M):0≤bf n v v M:=(h v).trans_eq (by simp only [bf,mul_sum];sr i I;sr j J;/-> e4 : IP h✝ h✝ = …;  X : Hr x h✝;  e3 : IP x h✝ = …;  e2 : IP φ h✝ = …;  A : 0 ≤ … - 2 * IP h✝ f + IP h✝ x + …;  B : 0 ≤ 55e-3 * IP f f - 2 * IP φ f + 2 * IP h✝ f + 200 / 11 * (IP φ φ - 2 * IP φ h✝ + IP h✝ h✝);  n : ℕ;  M : ℕ → ℕ → ℝ;  h : psd n M;  i : ℕ;  hh✝¹ : i ∈ range n;  I : i < n;  j : ℕ;  hh✝ : j ∈ range n;  J : j < n  ⊢ v i * M i j * v j = v i * (v j * M i j) -/ ring)
  have e9:∑p∈range 64,∑q∈range 64,oA p q*(IP (chi p) f*IP (chi q) f)=bf 466 v v mA:=by
    have c (p)(P:p<64):IP (chi p) f=v p:=by
      rw [hv,sum_range_add _ 182 402,sum_eq_zero (s:= range 402) (by simp [mF,P]),add_zero,chi,IPl (fun i _=>n i (by omega)) F.n fun _ _=>rfl];sr i I;/-> i : ℕ;  hh✝ : i ∈ range 182;  I : i < 182  ⊢ Co p i * IP (lob 0 i) f = mF p i * IP (lob 0 i) f -/ simp [mF,P,I]
    rw [bf,sum_range_add _ 64 402,sum_eq_zero (s:= range 402) (by simp [mA]),add_zero];sr p P
    --> p : ℕ;  hh✝ : p ∈ range 64;  P : p < 64
    --> ⊢ ∑ q ∈ range 64, oA p q * (IP (chi p) f * IP (chi q) f) = v p * ∑ j ∈ range 466, v j * mA p j
    rw [sum_range_add _ 64 402,sum_eq_zero (s:= range 402) (by simp [mA]),add_zero,mul_sum];sr q Q
    --> q : ℕ;  hh✝ : q ∈ range 64;  Q : q < 64
    --> ⊢ oA p q * (IP (chi p) f * IP (chi q) f) = v p * (v q * mA p q)
    rw [c p P,c q Q,mA,if_pos P,if_pos Q];/-> ⊢ oA p q * (v p * v q) = v p * (v q * oA p q) -/ ring
  have C:= ps H.ob
  --> C : 0 ≤ bf 466 v v fun k l => 2 * oY k l - ∑ t ∈ range 402, mr t * (mV k t * mV l t) - 200 / 11 * mN k l - mA k l
  simp only [mN,e8,ba,bs,bm] at C;rw [e9];rw [e7,IPs h x] at A
  --> A : 0 ≤ … + IP x h + bf 466 v v fun k l => ∑ t ∈ range 402, mr t * (mV k t * mV l t)
  --> C : 0 ≤ (2 * bf 466 v v oY - bf 466 v v fun i j => ∑ t ∈ range 402, mr t * (mV i t * mV j t)) - 200 / 11 * (((bf 466 v v fun i j => ∑ i_1 ∈ range 584, FY i i_1 * SY j i_1) - 2 * bf 466 v v fun i j => ∑ i_1 ∈ range 584, FY i i_1 * HZ j i_1) + bf 466 v v fun i j => bf 1568 (oZ i) (oZ j) mB) - bf 466 v v mA
  --> ⊢ bf 466 v v mA ≤ ∫ (x : Space), ka / 2 * gr f x + (0.135 - UU x) * f x ^ 2
  simp only [bf,SY,HZ] at A C e0 ⊢;linarith only [e0,A,B,C,e1,e2,e3,e4,e5]
end P
end

noncomputable section
open MeasureTheory Real Finset Filter Topology
namespace P
set_option maxHeartbeats 250000
set_option maxRecDepth 10000
open Numerics
def ch0 (p:ℕ):=lcb 0 182 (Co p)
lemma l00 (H:Facts){i}(I:i<182):0<la 0 i:=H.la 0 (by simp [nf]) i (by omega)
lemma ch0N (H:Facts)(p):Ni (ch0 p):=Ni.sum _ fun _ I=>(gN (l00 H (mem_range.1 I)) _).cm _
lemma midd {a b c d:ℝ}(h:0<a+b)(k:0<c+d)(A B C D):d2 (mid a b A B) (mid c d C D)=(a*c*d2 A C+a*d*d2 A D+b*c*d2 B C+b*d*d2 B D)/((a+b)*(c+d))-a*b*d2 A B/(a+b)^2-c*d*d2 C D/(c+d)^2:=by simp [d2,mid];field_simp;ring
lemma facz (H:Facts){s}(S:s<64)(F:ℕ→ℝ):(∑a∈range (gan s),if gam s a<fam then Numerics.gac s a*∑u∈range (fan (gam s a)),fas (gam s a) u*F (fai (gam s a) u) else Numerics.gac s a*F (fai (gam s a) 0))=∑l∈range 182,Co s l*F l:=by
  obtain ⟨h,k⟩:=H.fa s S
  --> h : ∀ a < gan s, fai (gam s a) 0 < 182 ∧ ∀ u < fan (gam s a), fai (gam s a) u < 182
  --> k : ∀ l < 182, Co s l = ∑ a ∈ range (gan s), if gam s a < fam then Numerics.gac s a * ∑ u ∈ range (fan (gam s a)), fas (gam s a) u * dl (fai (gam s a) u) l else Numerics.gac s a * dl (fai (gam s a) 0) l
  have d {i}(I:i<182)(c:ℝ):∑l∈range 182,c*dl i l*F l=c*F i:=by simp [dl,I]
  symm
  --> ⊢ ∑ l ∈ range 182, Co s l * F l = ∑ a ∈ range (gan s), …
  rw [sum_congr rfl fun l L=>congrArg (·*F l) (k l (mem_range.1 L))]
  --> ⊢ ∑ l ∈ range 182, (∑ a ∈ range (gan s), if gam s a < fam then Numerics.gac s a * ∑ u ∈ range (fan (gam s a)), fas (gam s a) u * dl (fai (gam s a) u) l else Numerics.gac s a * dl (fai (gam s a) 0) l) * F l = …
  simp only [sum_mul];rw [sum_comm];refine sum_congr rfl fun a A=>?_
  --> a : ℕ;  A : a ∈ range (gan s)
  --> ⊢ ∑ x ∈ range 182, (if gam s a < fam then Numerics.gac s a * ∑ u ∈ range (fan (gam s a)), fas (gam s a) u * dl (fai (gam s a) u) x else Numerics.gac s a * dl (fai (gam s a) 0) x) * F x = …
  obtain ⟨x,y⟩:=h a (mem_range.1 A)
  --> x : fai (gam s a) 0 < 182;  y : ∀ u < fan (gam s a), fai (gam s a) u < 182
  split_ifs
  --> h✝ : gam s a < fam  ⊢ ∑ x ∈ range 182, (Numerics.gac s a * …) * F x = …
  · simp only [mul_sum,sum_mul];rw [sum_comm];refine sum_congr rfl fun u U=>?_
    --> u : ℕ;  U : u ∈ range (fan (gam s a))
    --> ⊢ ∑ x ∈ range 182, Numerics.gac s a * (fas (gam s a) u * dl (fai (gam s a) u) x) * F x = Numerics.gac s a * (fas (gam s a) u * F (fai (gam s a) u))
    simp only [←mul_assoc];/-> ⊢ ∑ x ∈ range 182, Numerics.gac s a * fas (gam s a) u * dl (fai (gam s a) u) x * F x = Numerics.gac s a * fas (gam s a) u * F (fai (gam s a) u) -/ exact d (y u (mem_range.1 U)) _
  --> h✝ : ¬gam s a < fam
  --> ⊢ ∑ x ∈ range 182, Numerics.gac s a * dl (fai (gam s a) 0) x * F x = Numerics.gac s a * F (fai (gam s a) 0)
  · exact d x _
lemma q1f (H:Facts){b k s}(S:s<64):Q1 b k s=∑l∈range 182,Co s l*Q0 b (tx k l):=facz H S fun l=>Q0 b (tx k l)
lemma q2f (H:Facts){b k s}(S:s<64):Q2 b k s=∑l∈range 182,Co s l*Q1 b l k:=facz H S fun l=>Q1 b l k
lemma q5f (H:Facts){b k s}(S:s<64):Q5 b k s=∑l∈range 182,Co s l*Q4 b (tx k l):=facz H S fun l=>Q4 b (tx k l)
lemma efe (i j k l a b):eF i j k l a b=er i j k l:=by
  unfold eF;split_ifs with h
  --> h : vsum (vrp a) = la 0 i + la 0 j ∧ vsum (vrp b) = la 0 k + la 0 l
  --> ⊢ pS 0 i j * pS 0 k l * qF a b (pD 0 i j k l) = er i j k l
  · simp only [er,qF,qf,qA,qB,Numerics.vv,h.1,h.2,smm,pV,neg_mul,mul_assoc]
  --> h : ¬(vsum (vrp a) = la 0 i + la 0 j ∧ vsum (vrp b) = la 0 k + la 0 l)  ⊢ er i j k l = er i j k l
  · rfl
lemma q3e (H:Facts){q s i j}(Q:q<64)(S:s<64)(I:i<182)(J:j<182):Q3 q s i j=bf 182 (Co q) (Co s) (g4 qf 0 i j):=by
  obtain ⟨G,b⟩:=H.b i I j J
  --> G : bg i j < 8
  --> b : bi (br i j) = gl (bg i j) i ∧ bj (br i j) = gl (bg i j) j ∨ bi (br i j) = gl (bg i j) j ∧ bj (br i j) = gl (bg i j) i
  unfold Q3;generalize bg i j=g at *;generalize br i j= r at *
  --> g : ℕ;  G : g < 8;  r : ℕ;  b : bi r = gl g i ∧ bj r = gl g j ∨ bi r = gl g j ∧ bj r = gl g i
  --> ⊢ gs g q * gs g s * Q2 r (go g s) (go g q) = bf 182 (Co q) (Co s) (g4 qf 0 i j)
  have h:=H.g g G
  --> h : ∀ i < 182, gl g i < 182 ∧ la 0 (gl g i) = la 0 i ∧ (∀ j < 182, ds 0 (gl g i) (gl g j) = ds 0 i j ∧ (i = j ∨ gl g i ≠ gl g j)) ∧ ∀ p < 64, Co p i = gs g p * Co (go g p) (gl g i)
  have e {k l}(K:k<182)(L:l<182):Q0 r (tx (gl g k) (gl g l))=g4 qf 0 i j k l:=by
    rw [Q0,efe];change g4 qf 0 _ _ _ _=_;rw [g4a,g4t H (h k K).1 (h l L).1,g4a]
    --> ⊢ g4 qf 0 (bi r) (bj r) (gl g k) (gl g l) = g4 qf 0 i j k l
    trans g4 qf 0 (gl g i) (gl g j) (gl g k) (gl g l)
    --> ⊢ g4 qf 0 (bi r) (bj r) (gl g k) (gl g l) = g4 qf 0 (gl g i) (gl g j) (gl g k) (gl g l)
    · obtain ⟨a,b⟩|⟨a,b⟩:=b <;> rw [a,b];/-> a : bi r = gl g j;  b : bj r = gl g i  ⊢ g4 qf 0 (gl g j) (gl g i) (gl g k) (gl g l) = g4 qf 0 (gl g i) (gl g j) (gl g k) (gl g l) -/ rw [g4b]
    --> ⊢ g4 qf 0 (gl g i) (gl g j) (gl g k) (gl g l) = g4 qf 0 i j k l
    have d (i j k l):pD 0 i j k l=d2 (mid (la 0 i) (la 0 j) (LP 0 i) (LP 0 j)) (mid (la 0 k) (la 0 l) (LP 0 k) (LP 0 l)):= rfl
    have d' (i j):d2 (LP 0 i) (LP 0 j)=ds 0 i j:= rfl
    have a (i I):=(h i I).2.1
    --> a : ∀ i < 182, la 0 (gl g i) = la 0 i
    have c (i j I J):=((h i I).2.2.1 j J).1
    --> c : ∀ (i j : ℕ), i < 182 → j < 182 → ds 0 (gl g i) (gl g j) = ds 0 i j
    simp only [g4,d,pS,pV,OV,a,c,I,J,K,L,midd (add_pos (l00 H I) (l00 H J)) (add_pos (l00 H K) (l00 H L)),d']
  have inj:Set.InjOn (gl g) (range 182):=fun i I j J e=>((h i (mem_range.1 I)).2.2.1 j (mem_range.1 J)).2.resolve_right (not_not.2 e)
  have p (f:ℕ→ℝ):∑i∈range 182,f i=∑i∈range 182,f (gl g i):=by
    rw [←sum_image inj,eq_of_subset_of_card_le (image_subset_iff.2 fun i I=>mem_range.2 (h i (mem_range.1 I)).1) (card_image_of_injOn inj).ge]
  rw [q2f H (H.go g G q Q),p,mul_sum,bf];sr k K;rw [q1f H (H.go g G s S),p];simp only [mul_sum];sr l L
  --> k : ℕ;  hh✝¹ : k ∈ range 182;  K : k < 182;  l : ℕ;  hh✝ : l ∈ range 182;  L : l < 182
  --> ⊢ gs g q * gs g s * (Co (go g q) (gl g k) * (Co (go g s) (gl g l) * Q0 r (tx (gl g k) (gl g l)))) = Co q k * (Co s l * g4 qf 0 i j k l)
  rw [e K L,(h k K).2.2.2 q Q,(h l L).2.2.2 s S];/-> ⊢ gs g q * gs g s * (Co (go g q) (gl g k) * (Co (go g s) (gl g l) * g4 qf 0 i j k l)) = gs g q * Co (go g q) (gl g k) * (gs g s * Co (go g s) (gl g l) * g4 qf 0 i j k l) -/ ring
lemma q6e (H:Facts){p r q s}(P:p<64)(R:r<64)(Q:q<64)(S:s<64):Q6 (tx q s) (tx p r)=bf 182 (Co p) (Co r) fun i j=>bf 182 (Co q) (Co s) (g4 qf 0 i j):=by
  have t {i j n}(I:i<n)(J:j<n)(N:n≤182):ti (tx i j)<n∧tj (tx i j)<n:=by have:=H.tx i (by omega) j (by omega);/-> this : ti (tx i j) = i ∧ tj (tx i j) = j ∨ ti (tx i j) = j ∧ tj (tx i j) = i -/ omega
  refine .trans ?_ (txs H (i:= p) (j:= r) (by omega) (by omega) (fun p r=>bf 182 (Co p) (Co r) fun i j=>bf 182 (Co q) (Co s) (g4 qf 0 i j)) ((bft ..).trans (bfc fun _ _ _ _=>bfc fun _ _ _ _=>g4b ..)))
  --> ⊢ Q6 (tx q s) (tx p r) = bf 182 (Co (ti (tx p r))) (Co (tj (tx p r))) …
  simp only [Q6,q5f H (t P R (by simp)).2]
  --> ⊢ ∑ x ∈ range 182, Co (ti (tx p r)) x * ∑ l ∈ range 182, Co (tj (tx p r)) l * Q4 (tx q s) (tx x l) = …
  change bf 182 (Co _) (Co _) (fun i j=>Q4 (tx q s) (tx i j))=_;refine bfc fun i I j J=>?_
  --> i : ℕ;  I : i < 182;  j : ℕ;  J : j < 182
  --> ⊢ Q4 (tx q s) (tx i j) = bf 182 (Co q) (Co s) (g4 qf 0 i j)
  rw [Q4,q3e H (t Q S (by simp)).1 (t Q S (by simp)).2 (t I J le_rfl).1 (t I J le_rfl).2,bfc fun k _ l _=>g4t H I J qf 0 k l]
  --> ⊢ bf 182 (Co (ti (tx q s))) (Co (tj (tx q s))) (g4 qf 0 i j) = bf 182 (Co q) (Co s) (g4 qf 0 i j)
  exact txs H (by omega) (by omega) (fun q s=>bf 182 (Co q) (Co s) (g4 qf 0 i j)) ((bft ..).trans (bfc fun _ _ _ _=>g4c ..))
def ch2 (i:ℕ)(x:Space×Space):=ch0 (i/64) x.1*ch0 (i%64) x.2
lemma qqi (H:Facts){a b}(A:a<4096)(B:b<4096):HI (fun x:Space×Space=>qq (d2 x.1 x.2)*(ch2 a x*ch2 b x)) (QQ a b):=by
  have ll {i j}(I:i<182)(J:j<182):=add_pos (l00 H I) (l00 H J)
  --> ll : ∀ {i j : ℕ}, i < 182 → j < 182 → 0 < la 0 i + la 0 j
  rw [QQ,q6e H (by omega) (by omega) (by omega) (by omega)]
  --> ⊢ HI … (bf 182 (Co (a / 64)) (Co (b / 64)) fun i j => bf 182 (Co (a % 64)) (Co (b % 64)) (g4 qf 0 i j))
  refine (bil (n:=182) (Co (a/64)) (Co (b/64)) (fun x:Space×Space=>ch0 (a%64) x.2*ch0 (b%64) x.2*qq (d2 x.1 x.2)) (fun i x=>lob 0 i x.1) (fun i x=>lob 0 i x.1) fun i I j J=>?_).eq (fun x=>by unfold ch2 ch0 lcb;ring) rfl
  --> i : ℕ;  I : i < 182;  j : ℕ;  J : j < 182
  --> ⊢ HI (fun x => ch0 (a % 64) x.2 * ch0 (b % 64) x.2 * qq (d2 x.1 x.2) * (lob 0 i x.1 * lob 0 j x.1)) (bf 182 (Co (a % 64)) (Co (b % 64)) (g4 qf 0 i j))
  refine (bil (n:=182) (Co (a%64)) (Co (b%64)) (fun x:Space×Space=>lob 0 i x.1*lob 0 j x.1*qq (d2 x.1 x.2)) (fun i x=>lob 0 i x.2) (fun i x=>lob 0 i x.2) fun k K m M=>?_).eq (fun x=>by unfold ch0 lcb;ring) rfl
  --> k : ℕ;  K : k < 182;  m : ℕ;  M : m < 182
  --> ⊢ HI (fun x => lob 0 i x.1 * lob 0 j x.1 * qq (d2 x.1 x.2) * (lob 0 k x.2 * lob 0 m x.2)) (g4 qf 0 i j k m)
  refine ((HI.sum _ fun t T=>(nng (ll I J) (ll K M) (H.qe t (mem_range.1 T)) (MP 0 i j) (MP 0 k m)).cm (qc t)).cm (pS 0 i j*pS 0 k m)).eq (fun x=>?_) ?_
  --> x : Space × Space
  --> ⊢ pS 0 i j * pS 0 k m * ∑ i_1 ∈ range 9, qc i_1 * (ng (la 0 i + la 0 j) (MP 0 i j) x.1 * ng (la 0 k + la 0 m) (MP 0 k m) x.2 * ga (qe i_1) x.2 x.1) = …
  · rw [lobm (ll I J),lobm (ll K M)];simp only [qq,mul_sum,sum_mul,ga];sr t T;/-> t : ℕ;  hh✝ : t ∈ range 9;  T : t < 9  ⊢ pS 0 i j * pS 0 k m * (qc t * (… * rexp (-qe t * d2 x.1 x.2))) = pS 0 i j * ng (la 0 i + la 0 j) (MP 0 i j) x.1 * (qc t * rexp (-qe t * d2 x.1 x.2)) * (pS 0 k m * ng (la 0 k + la 0 m) (MP 0 k m) x.2) -/ ring
  --> ⊢ pS 0 i j * pS 0 k m * ∑ i_1 ∈ range 9, qc i_1 * sm (1 / (la 0 i + la 0 j) + 1 / (la 0 k + la 0 m)) (qe i_1) (d2 (MP 0 i j) (MP 0 k m)) = g4 qf 0 i j k m
  rw [show d2 (MP 0 i j) (MP 0 k m)= pD 0 i j k m from rfl];/-> ⊢ pS 0 i j * pS 0 k m * ∑ i_1 ∈ range 9, qc i_1 * sm … (qe i_1) (pD 0 i j k m) = g4 qf 0 i j k m -/ simp only [g4,qf,sme,pV]
def Yp (i a:ℕ):=∑k∈range (yn (ky i)),if yj i k=a then YY i k else 0
lemma wwe (H:Facts){i j}(I:i<4096)(J:j<4096):WW i j=bf 4096 (Yp i) (Yp j) Qm-2*Yp i j:=by
  have y {i}(I:i<4096)(f:ℕ→ℝ):∑a∈range 4096,Yp i a*f a=∑k∈range (yn (ky i)),YY i k*f (yj i k):=by
    simp only [Yp,sum_mul];rw [sum_comm];sr k K;/-> k : ℕ;  hh✝ : k ∈ range (yn (ky i));  K : k < yn (ky i)  ⊢ ∑ x ∈ range 4096, (if yj i k = x then YY i k else 0) * f x = YY i k * f (yj i k) -/ simp [(H.y i I k K).1]
  rw [bf,y I];simp only [y J];rw [Yp,mul_sum,←sum_sub_distrib,WW];split_ifs with e
  --> e : ky i = ky j
  --> ⊢ (∑ k ∈ range (yn (ky i)), if yj i k = j then YY i k * (QY j (yj i k) - 2) else YY i k * QY j (yj i k)) = ∑ x ∈ range (yn (ky i)), (YY i x * ∑ k ∈ range (yn (ky j)), YY j k * Qm (yj i x) (yj j k) - 2 * if yj i x = j then YY i x else 0)
  · sr k K;rw [QY,if_pos ((H.y i I k K).2.trans e)];/-> k : ℕ;  hh✝ : k ∈ range (yn (ky i));  K : k < yn (ky i)  ⊢ (if yj i k = j then YY i k * (∑ k_1 ∈ range (yn (ky j)), YY j k_1 * Qm (yj i k) (yj j k_1) - 2) else YY i k * ∑ k_1 ∈ range (yn (ky j)), YY j k_1 * Qm (yj i k) (yj j k_1)) = YY i k * ∑ k_1 ∈ range (yn (ky j)), YY j k_1 * Qm (yj i k) (yj j k_1) - 2 * if yj i k = j then YY i k else 0 -/ split_ifs <;> ring
  --> e : ¬ky i = ky j
  --> ⊢ 0 = ∑ x ∈ range (yn (ky i)), (YY i x * ∑ k ∈ range (yn (ky j)), YY j k * Qm (yj i x) (yj j k) - 2 * if yj i x = j then YY i x else 0)
  refine (sum_eq_zero fun k K=>?_).symm
  --> k : ℕ;  K : k ∈ range (yn (ky i))
  --> ⊢ (YY i k * ∑ k_1 ∈ range (yn (ky j)), YY j k_1 * Qm (yj i k) (yj j k_1) - 2 * if yj i k = j then YY i k else 0) = 0
  have a:=(H.y i I k (mem_range.1 K)).2
  --> a : ky (yj i k) = ky i
  rw [if_neg fun h=>e (by rw [←a,h]),sum_eq_zero fun l L=>by rw [Qm,a,(H.y j J l (mem_range.1 L)).2,if_neg e,mul_zero]];/-> ⊢ YY i k * 0 - 2 * 0 = 0 -/ ring
lemma bfl (n)(v:ℕ→ℝ)(Y:ℕ→ℕ→ℝ)(D M):bf n (fun a=>∑i∈range n,v i*Y i a) D M=∑i∈range n,v i*bf n (Y i) D M:=by
  simp only [bf,sum_mul];rw [sum_comm];sr i I;rw [mul_sum];sr j J;/-> i : ℕ;  hh✝¹ : i ∈ range n;  I : i < n;  j : ℕ;  hh✝ : j ∈ range n;  J : j < n  ⊢ v i * Y i j * ∑ j_1 ∈ range n, D j_1 * M j j_1 = v i * (Y i j * ∑ j_1 ∈ range n, D j_1 * M j j_1) -/ ring
lemma qqp (H:Facts)(x y):0<qq (d2 x y):=by
  rw [d2n];rcases (norm_nonneg (x-y)).lt_or_eq with h|h;/-> h : 0 < ‖x - y‖  ⊢ 0 < qq (‖x - y‖ ^ 2) -/ exact (qok H h).1
  --> h : 0 = ‖x - y‖  ⊢ 0 < qq (‖x - y‖ ^ 2)
  rw [←h];/-> ⊢ 0 < qq (0 ^ 2) -/ exact (lt_min_iff.1 (H.q1 0 (by simp))).1.trans_le (qlo H (by simp [rq]) (by simp [sq_nonneg]))
lemma twob (H:Facts){f:Space×Space→ℝ}{v:ℕ→ℝ}{u}(h:∀i,HI (fun x=>ch2 i x*f x) (v i))(k:HI (fun x=>1/qq (d2 x.1 x.2)*f x^2) u):-bf 4096 v v WW≤u:=by
  obtain ⟨c,hc⟩:∃c:ℕ→ℝ,c=fun a=>∑i∈range 4096,v i*Yp i a:=⟨_,rfl⟩
  have a:=(((HI.sum (range 4096) fun i _=>(h i).cm (c i)).cm 2).sub (bil c c _ ch2 ch2 fun i I j J=>qqi H I J)).le k fun x=>by
    --> x : Space × Space
    --> ⊢ 2 * ∑ i ∈ range 4096, c i * (ch2 i x * f x) - qq (d2 x.1 x.2) * ((∑ i ∈ range 4096, c i * ch2 i x) * ∑ i ∈ range 4096, c i * ch2 i x) ≤ 1 / qq (d2 x.1 x.2) * f x ^ 2
    simp only [←mul_assoc,←sum_mul];generalize ∑i∈range 4096,c i*ch2 i x=t
    --> t : ℝ  ⊢ 2 * t * f x - qq (d2 x.1 x.2) * t * t ≤ 1 / qq (d2 x.1 x.2) * f x ^ 2
    rw [one_div_mul_eq_div,le_div_iff₀ (qqp H _ _)];/-> ⊢ (2 * t * f x - qq (d2 x.1 x.2) * t * t) * qq (d2 x.1 x.2) ≤ f x ^ 2 -/ linarith [sq_nonneg (f x-qq (d2 x.1 x.2)*t)]
  --> a : 2 * ∑ i ∈ range 4096, c i * v i - bf 4096 c c QQ ≤ u
  have b:0≤bf 4096 c c Qm-bf 4096 c c QQ:=(H.Qm c).trans_eq (by simp only [bf,mul_sum,←sum_sub_distrib];sr i I;sr j J;/-> i : ℕ;  hh✝¹ : i ∈ range 4096;  I : i < 4096;  j : ℕ;  hh✝ : j ∈ range 4096;  J : j < 4096  ⊢ c i * (Qm i j - QQ i j) * c j = c i * (c j * Qm i j) - c i * (c j * QQ i j) -/ ring)
  have d:bf 4096 c c Qm=bf 4096 v v fun i j=>bf 4096 (Yp i) (Yp j) Qm:=by
    rw [hc,bfl];sr i I;rw [bft,bfl];refine congrArg _ ?_;sr j J;/-> i : ℕ;  hh✝¹ : i ∈ range 4096;  I : i < 4096;  j : ℕ;  hh✝ : j ∈ range 4096;  J : j < 4096  ⊢ (v j * bf 4096 (Yp j) (Yp i) fun i j => Qm j i) = v j * (fun i j => bf 4096 (Yp i) (Yp j) Qm) i j -/ rw [←bft]
  have e:∑i∈range 4096,c i*v i=bf 4096 v v Yp:=by simp only [hc,bf,sum_mul,mul_sum];rw [sum_comm];sr i I;sr j J;/-> i : ℕ;  hh✝¹ : i ∈ range 4096;  I : i < 4096;  j : ℕ;  hh✝ : j ∈ range 4096;  J : j < 4096  ⊢ v i * Yp i j * v j = v i * (v j * Yp i j) -/ ring
  have l (n)(M N:ℕ→ℕ→ℝ):bf n v v (fun i j=>M i j-2*N i j)=bf n v v M-2*bf n v v N:=by simp only [bf,mul_sum,←sum_sub_distrib];sr i I;sr j J;/-> i : ℕ;  hh✝¹ : i ∈ range n;  I : i < n;  j : ℕ;  hh✝ : j ∈ range n;  J : j < n  ⊢ v i * (v j * (M i j - 2 * N i j)) = v i * (v j * M i j) - 2 * (v i * (v j * N i j)) -/ ring
  rw [bfc fun i I j J=>wwe H I J,l];/-> ⊢ -((bf 4096 v v fun i j => bf 4096 (Yp i) (Yp j) Qm) - 2 * bf 4096 v v Yp) ≤ u -/ linarith
lemma s64 (f:ℕ→ℝ):∑i∈range 4096,f i=∑p:Fin 64,∑q:Fin 64,f (p.val*64+q.val):=by
  rw [show 4096=64*64 from rfl,sum_range,←finProdFinEquiv.sum_comp,Fintype.sum_prod_type];sd;/-> x✝³ : Fin 64;  x✝² : x✝³ ∈ univ;  x✝¹ : Fin 64;  x✝ : x✝¹ ∈ univ  ⊢ f ↑(finProdFinEquiv (x✝³, x✝¹)) = f (↑x✝³ * 64 + ↑x✝¹) -/ exact congrArg f (by rw [finProdFinEquiv_apply_val];/-> ⊢ ↑(x✝³, x✝¹).2 + 64 * ↑(x✝³, x✝¹).1 = ↑x✝³ * 64 + ↑x✝¹ -/ ring)
lemma d64 (p q:Fin 64):(p.val*64+q.val)/64= p.val:=by omega
lemma m64 (p q:Fin 64):(p.val*64+q.val)%64=q.val:=by omega
lemma ps64 {M}(h:psd 64 M):Ps fun p q:Fin 64=>M p q:=fun x=>(h fun i=>x (Fin.ofNat 64 i)).trans_eq (by simp only [sum_range,Fin.ofNat_val_eq_self];sd;/-> x✝³ : Fin 64;  x✝² : x✝³ ∈ univ;  x✝¹ : Fin 64;  x✝ : x✝¹ ∈ univ  ⊢ x x✝³ * M ↑x✝³ ↑x✝¹ * x x✝¹ = M ↑x✝³ ↑x✝¹ * (x x✝³ * x x✝¹) -/ ring)
open Fk in
lemma p464 (M:ℕ→ℕ→ℕ→ℕ→ℝ)(h:psd 4096 fun i j=>M (i/64) (i%64) (j/64) (j%64)):P4 fun p q r s:Fin 64=>M p q r s:=fun x=>(h fun i=>x (Fin.ofNat 64 (i/64),Fin.ofNat 64 (i%64))).trans_eq (by simp only [s64,d64,m64,Fin.ofNat_val_eq_self,Fintype.sum_prod_type];sd;/-> x✝⁷ : Fin 64;  x✝⁶ : x✝⁷ ∈ univ;  x✝⁵ : Fin 64;  x✝⁴ : x✝⁵ ∈ univ;  x✝³ : Fin 64;  x✝² : x✝³ ∈ univ;  x✝¹ : Fin 64;  x✝ : x✝¹ ∈ univ  ⊢ x (x✝⁷, x✝⁵) * M ↑x✝⁷ ↑x✝⁵ ↑x✝³ ↑x✝¹ * x (x✝³, x✝¹) = M ↑x✝⁷ ↑x✝⁵ ↑x✝³ ↑x✝¹ * (x (x✝⁷, x✝⁵) * x (x✝³, x✝¹)) -/ ring)
lemma dle (p q:Fin 64):dl p q=de p q:=by simp [dl,de,Fin.ext_iff]
lemma duok (H:Facts):Fk.Du (α:=Fin 64) (fun p q=>oA p q) (fun p q r s=> -WW (p.val*64+q.val) (r.val*64+s.val)/2) E0:=by
  have:=Fk.dual (α:=Fin 64) (fun p q=>oA p q) (fun p q=>ZC p q) (fun p q=>zg p q) (fun p q r s=> -WW (p.val*64+q.val) (r.val*64+s.val)/2) _ _ _ (fun p q r s=>R2 p q r s) zn zm (p464 (ZZ 0) (H.Z 0 (by simp))) (p464 (ZZ 1) (H.Z 1 (by simp))) (p464 (ZZ 2) (H.Z 2 (by simp))) (ps64 H.ZC.1) H.ZC.2.1 H.ZC.2.2 (by simpa only [sum_range,dle] using ps64 H.R1) (fun p q r s=>by simp only [R2,dle]) (p464 (fun p q r s=>R2 p q r s+R2 q p s r) H.R2)
  --> this : Fk.Du (fun p q => oA ↑p ↑q) (fun p q r s => -WW (↑p * 64 + ↑q) (↑r * 64 + ↑s) / 2) (-(∑ p, ∑ q, (4 * ZZ 0 ↑p ↑q ↑p ↑q - 2 * ZZ 0 ↑p ↑q ↑q ↑p) + ∑ p, ∑ q, ∑ r, ∑ s, ZZ 1 ↑p ↑q ↑r ↑s * (zg ↑p ↑q * zg ↑r ↑s) + 72 * zn + 9 * zm))
  simpa only [E0,sum_range] using this
lemma sok (H:Facts):Ps fun p q:Fin 64=>de p q-∫x,ch0 p x*ch0 q x:=by
  have e (p q):∫x,ch0 p x*ch0 q x=bf 182 (Co p) (Co q) (pS 0):=((bil (M:= pS 0) (Co p) (Co q) (fun _=>1) (lob 0) (lob 0) fun i I j J=>(gg (add_pos (l00 H I) (l00 H J)) (LP 0 i) (LP 0 j)).eq (fun x=>(one_mul _).symm) rfl).eq (fun _=>one_mul _) rfl).2
  simpa only [e,bf,dle] using ps64 (Facts.S H)
end P
end

noncomputable section
open MeasureTheory Real Finset Filter Topology
namespace P
set_option maxHeartbeats 250000
set_option maxRecDepth 10000
open Numerics
lemma ons {e:ℝ}(E:0<e)(n)(d b:ℕ→ℝ)(B:ℕ→Space)(h:∀j<n,0<b j)(x:Cf 9):0≤(∑i,∑j,ov (2*e) (2*e) (x i) (x j))-2*(∑i,∑j∈range n,d j*ov (2*e) (b j) (x i) (B j))+bf n d d fun i j=>ov (b i) (b j) (B i) (B j):=by
  refine (((HI.su fun i=>HI.su fun j=>gg (by linarith) (x i) (x j)).sub ((HI.su fun i=>HI.sum _ fun j J=>(gg (by linarith [h j (mem_range.1 J)]) (x i) (B j)).cm (d j)).cm 2)).add (bil d d (fun _=>1) (fun j=>ga (b j) (B j)) (fun j=>ga (b j) (B j)) fun i I j J=>(gg (add_pos (h i I) (h j J)) (B i) (B j)).eq (fun _=>(one_mul _).symm) rfl)).nn fun y=>?_
  --> y : Space
  --> ⊢ 0 ≤ ∑ i, ∑ i_1, ga (2 * e) (x i) y * ga (2 * e) (x i_1) y - 2 * ∑ i, ∑ i_1 ∈ range n, d i_1 * (ga (2 * e) (x i) y * ga (b i_1) (B i_1) y) + 1 * ((∑ i ∈ range n, d i * ga (b i) (B i) y) * ∑ i ∈ range n, d i * ga (b i) (B i) y)
  simp only [mul_left_comm (d _),←mul_sum,←sum_mul];/-> ⊢ 0 ≤ (∑ i, ga (2 * e) (x i) y) * ∑ i, ga (2 * e) (x i) y - 2 * ((∑ i, ga (2 * e) (x i) y) * …) + 1 * ((∑ i ∈ range n, d i * ga (b i) (B i) y) * ∑ i ∈ range n, d i * ga (b i) (B i) y) -/ linarith [sq_nonneg (∑i,ga (2*e) (x i) y-∑j∈range n,d j*ga (b j) (B j) y)]
lemma ov2 {e:ℝ}(E:0<e)(A B):ov (2*e) (2*e) A B=vo (2*e+2*e)*exp (-e*d2 A B):=by
  rw [ov,show 2*e*(2*e)/(2*e+2*e)=e by field_simp;ring,mul_comm];/-> ⊢ vol (2 * e + 2 * e) * ga e B A = vo (2 * e + 2 * e) * rexp (-e * d2 A B) -/ rfl
def Un (x:Space):=∑k∈range 2,∑j∈range 8,nC k j*ga (nE k j) (az (bz j)) x
def Uf (x:Space):=∑m∈range 3,nZ m*nW ‖x-az (nz m)‖ 0
lemma d2z (a b):d2 (az a) (az b)=(a-b)^2:=by simp [d2,az]
lemma onsa (H:Facts)(x:Cf 9):0≤∑i,∑j,ww (d2 (x i) (x j))+2*∑i,Un (x i)-2*∑i,Uf (x i)+∑k∈range 2,kN k+∑k∈range 10,kF (2+k):=by
  have a:0≤∑k∈range 2,(∑i,∑j,wc k*exp (-we k*d2 (x i) (x j))+2*∑i,∑j∈range 8,nC k j*ga (nE k j) (az (bz j)) (x i)+kN k):= sum_nonneg fun k K=>by
    --> k : ℕ;  K : k ∈ range 2
    --> ⊢ 0 ≤ ∑ i, ∑ j, wc k * rexp (-we k * d2 (x i) (x j)) + 2 * ∑ i, ∑ j ∈ range 8, nC k j * ga (nE k j) (az (bz j)) (x i) + kN k
    rw [mem_range] at K;obtain ⟨e,c⟩:=H.w k (by omega)
    --> K : k < 2;  e : 0 < we k;  c : 0 ≤ wc k
    have v:0<vo (2*we k+2*we k):=volp (by linarith)
    have n (j y):nC k j*ga (nE k j) (az (bz j)) y= -(wc k/vo (2*we k+2*we k))*(bd k j*ov (2*we k) (be k j) y (az (bz j))):=by rw [nC,nE,ov,show vol=vo from rfl];/-> ⊢ -(wc k / vo (2 * we k + 2 * we k) * bd k j * vo (2 * we k + be k j)) * ga (2 * we k * be k j / (2 * we k + be k j)) (az (bz j)) y = -(wc k / vo (2 * we k + 2 * we k)) * (bd k j * (ga (2 * we k * be k j / (2 * we k + be k j)) (az (bz j)) y * vo (2 * we k + be k j))) -/ ring
    have m:kN k=wc k/vo (2*we k+2*we k)*bf 8 (bd k) (bd k) fun i j=>ov (be k i) (be k j) (az (bz i)) (az (bz j)):=by simp only [kN,bf,ove,d2z]
    refine (mul_nonneg (div_nonneg c v.le) (ons e 8 (bd k) (be k) (fun j=>az (bz j)) (H.be k K) x)).trans_eq ?_
    --> ⊢ wc k / vo (2 * we k + 2 * we k) * (∑ i, ∑ j, ov (2 * we k) (2 * we k) (x i) (x j) - 2 * ∑ i, ∑ j ∈ range 8, bd k j * ov (2 * we k) (be k j) (x i) (az (bz j)) + bf 8 (bd k) (bd k) fun i j => ov (be k i) (be k j) (az (bz i)) (az (bz j))) = …
    simp only [ov2 e,n,m,←mul_sum];generalize vo (2*we k+2*we k)=V at v;field_simp;/-> V : ℝ;  v : 0 < V  ⊢ wc k * (V * ∑ x_1, ∑ x_2, rexp (-(we k * d2 (x x_1) (x x_2))) - 2 * ∑ x_1, ∑ x_2 ∈ range 8, bd k x_2 * ov (we k * 2) (be k x_2) (x x_1) (az (bz x_2)) + …) = wc k * (V * ∑ x_1, ∑ x_2, rexp (-(we k * d2 (x x_1) (x x_2))) + -(2 * ∑ x_1, ∑ x_2 ∈ range 8, bd k x_2 * ov (we k * 2) (be k x_2) (x x_1) (az (bz x_2))) + bf 8 (bd k) (bd k) fun i j => ov (be k i) (be k j) (az (bz i)) (az (bz j))) -/ ring
  have b:0≤∑k∈range 10,(∑i,∑j,wc (2+k)*exp (-we (2+k)*d2 (x i) (x j))-2*∑i,∑m∈range 3,nZ m*(wc (2+k)*exp (-we (2+k)*d2 (x i) (az (nz m))))+kF (2+k)):= sum_nonneg fun k K=>by
    --> k : ℕ;  K : k ∈ range 10
    --> ⊢ 0 ≤ ∑ i, ∑ j, wc (2 + k) * rexp (-we (2 + k) * d2 (x i) (x j)) - 2 * ∑ i, ∑ m ∈ range 3, nZ m * (wc (2 + k) * rexp (-we (2 + k) * d2 (x i) (az (nz m)))) + kF (2 + k)
    rw [mem_range] at K;obtain ⟨e,c⟩:=H.w (2+k) (by omega);generalize 2+k=k at e c
    --> K : k✝ < 10;  e : 0 < we k;  c : 0 ≤ wc k
    --> ⊢ 0 ≤ ∑ i, ∑ j, wc k * rexp (-we k * d2 (x i) (x j)) - 2 * ∑ i, ∑ m ∈ range 3, nZ m * (wc k * rexp (-we k * d2 (x i) (az (nz m)))) + kF k
    have v:0<vo (2*we k+2*we k):=volp (by linarith)
    refine (mul_nonneg (div_nonneg c v.le) (ons e 3 nZ (fun _=>2*we k) (fun j=>az (nz j)) (fun _ _=>by linarith) x)).trans_eq ?_
    --> ⊢ wc k / vo (2 * we k + 2 * we k) * (∑ i, ∑ j, ov (2 * we k) (2 * we k) (x i) (x j) - 2 * ∑ i, ∑ j ∈ range 3, nZ j * ov (2 * we k) (2 * we k) (x i) (az (nz j)) + bf 3 nZ nZ fun i j => ov (2 * we k) (2 * we k) (az (nz i)) (az (nz j))) = …
    simp only [ov2 e,bf,kF,d2z];generalize vo (2*we k+2*we k)=V at v
    --> V : ℝ;  v : 0 < V
    --> ⊢ wc k / V * (∑ x_1, ∑ x_2, V * rexp (-we k * d2 (x x_1) (x x_2)) - 2 * ∑ x_1, ∑ x_2 ∈ range 3, nZ x_2 * (V * rexp (-we k * d2 (x x_1) (az (nz x_2)))) + ∑ x ∈ range 3, nZ x * ∑ x_1 ∈ range 3, nZ x_1 * (V * rexp (-we k * (nz x - nz x_1) ^ 2))) = … + wc k * ∑ i ∈ range 3, nZ i * ∑ j ∈ range 3, nZ j * rexp (-we k * (nz i - nz j) ^ 2)
    simp only [mul_left_comm (nZ _) V,mul_left_comm (nZ _) (wc k),←mul_sum];/-> ⊢ wc k / V * (V * ∑ i, ∑ i_1, rexp (-we k * d2 (x i) (x i_1)) - 2 * (V * ∑ i, ∑ i_1 ∈ range 3, nZ i_1 * rexp (-we k * d2 (x i) (az (nz i_1)))) + V * ∑ i ∈ range 3, nZ i * ∑ i_1 ∈ range 3, nZ i_1 * rexp (-we k * (nz i - nz i_1) ^ 2)) = wc k * ∑ i, ∑ i_1, rexp (-we k * d2 (x i) (x i_1)) - 2 * (wc k * ∑ i, ∑ i_1 ∈ range 3, nZ i_1 * rexp (-we k * d2 (x i) (az (nz i_1)))) + … -/ field_simp
  simp only [sum_add_distrib,sum_sub_distrib,←mul_sum _ _ (2:ℝ)] at a b
  --> a : 0 ≤ ∑ x_1 ∈ range 2, ∑ i, ∑ j, wc x_1 * rexp (-we x_1 * d2 (x i) (x j)) + 2 * ∑ i ∈ range 2, ∑ i_1, ∑ j ∈ range 8, nC i j * ga (nE i j) (az (bz j)) (x i_1) + ∑ x ∈ range 2, kN x
  --> b : 0 ≤ ∑ x_1 ∈ range 10, ∑ i, ∑ j, wc (2 + x_1) * rexp (-we (2 + x_1) * d2 (x i) (x j)) - 2 * ∑ i ∈ range 10, ∑ i_1, ∑ m ∈ range 3, nZ m * (wc (2 + i) * rexp (-we (2 + i) * d2 (x i_1) (az (nz m)))) + ∑ x ∈ range 10, kF (2 + x)
  rw [←rot,sum_comm (s:= range 2)] at a;rw [←rot (u:= range 10),←rot (u:= range 10)] at b
  --> a : 0 ≤ ∑ i, ∑ j, ∑ k ∈ range 2, wc k * rexp (-we k * d2 (x i) (x j)) + 2 * ∑ y, ∑ x_1 ∈ range 2, ∑ j ∈ range 8, nC x_1 j * ga (nE x_1 j) (az (bz j)) (x y) + ∑ x ∈ range 2, kN x
  --> b : 0 ≤ ∑ i, ∑ j, ∑ k ∈ range 10, wc (2 + k) * rexp (-we (2 + k) * d2 (x i) (x j)) - 2 * ∑ i, ∑ j ∈ range 3, ∑ k ∈ range 10, nZ j * (wc (2 + k) * rexp (-we (2 + k) * d2 (x i) (az (nz j)))) + ∑ x ∈ range 10, kF (2 + x)
  have u (y):Uf y=∑m∈range 3,∑k∈range 10,nZ m*(wc (2+k)*exp (-we (2+k)*d2 y (az (nz m)))):=by simp only [Uf,nW,mul_sum,mul_zero,sub_zero,mul_one,d2n]
  simp only [ww,sum_range_add _ 2 10,sum_add_distrib,Un,u];/-> ⊢ 0 ≤ ∑ x_1, ∑ x_2, ∑ k ∈ range 2, wc k * rexp (-we k * d2 (x x_1) (x x_2)) + ∑ x_1, ∑ x_2, ∑ x_3 ∈ range 10, wc (2 + x_3) * rexp (-we (2 + x_3) * d2 (x x_1) (x x_2)) + 2 * ∑ i, ∑ k ∈ range 2, ∑ j ∈ range 8, nC k j * ga (nE k j) (az (bz j)) (x i) - 2 * ∑ x_1, ∑ m ∈ range 3, ∑ k ∈ range 10, nZ m * (wc (2 + k) * rexp (-we (2 + k) * d2 (x x_1) (az (nz m)))) + ∑ k ∈ range 2, kN k + ∑ k ∈ range 10, kF (2 + k) -/ linarith only [a,b]
def Hd (x:Space):=∑m∈range 3,nP m*(1/‖x-az (nz m)‖^2)
lemma nuca (H:Facts)(x:Space)(h:∀m,0<‖x-az (nz m)‖):4*(1/‖x-az (-2.5)‖)+1/‖x-az 0‖+4*(1/‖x-az 5.5‖)≤UU x-Un x+Uf x+Hd x+∑m∈range 3,eta m:=by
  have g (m)(M:m<3):nG (no m) (nn m) ‖x-az (nz m)‖ 0=∑t∈range (nn m),uc (no m+t)*ga (ue (no m+t)) (az (uz (no m+t))) x:=by
    sr t T;rw [((H.n1 m M).2.2 t T).2.2];/-> t : ℕ;  hh✝ : t ∈ range (nn m);  T : t < nn m  ⊢ uc (no m + t) * (rexp (-ue (no m + t) * ‖x - az (nz m)‖ ^ 2) * (1 - ue (no m + t) * 0)) = uc (no m + t) * ga (ue (no m + t)) (az (nz m)) x -/ simp [ga,d2n]
  have u:UU x=Un x+∑m∈range 3,nG (no m) (nn m) ‖x-az (nz m)‖ 0:=by
    rw [sum_congr rfl fun m M=>g m (mem_range.1 M)]
    --> ⊢ UU x = Un x + ∑ m ∈ range 3, ∑ t ∈ range (nn m), uc (no m + t) * ga (ue (no m + t)) (az (uz (no m + t))) x
    simp [UU,LL,Un,sum_range_succ,no,nn,Tc,Numerics.Te,Tz];ring
  have:= sum_le_sum fun m M=>nuc H (mem_range.1 M) (h m)
  --> this : ∑ i ∈ range 3, nZ i / ‖x - az (nz i)‖ ≤ ∑ i ∈ range 3, (nG (no i) (nn i) ‖x - az (nz i)‖ 0 + nZ i * nW ‖x - az (nz i)‖ 0 + eta i + nP i / ‖x - az (nz i)‖ ^ 2)
  rw [u];simp only [Uf,Hd,sum_range_succ,sum_range_zero,show nz 0= -2.5 from rfl,show nz 1=0 from rfl,show nz 2=5.5 from rfl,show nZ 0=4 from rfl,show nZ 1=1 by simp [nZ],show nZ 2=4 from rfl] at this ⊢;linear_combination this
def od (b:Fin 9→Fin 9→ℝ):=∑i,∑j,(1-de i j)*b i j
lemma ode (b):od b=∑i,∑j,b i j-∑i,b i i:=by simp [od,sub_mul,de]
lemma odl {a b:Fin 9→Fin 9→ℝ}(h:∀i j,i≠j→a i j≤b i j):od a≤od b:= sum_le_sum fun i _=>sum_le_sum fun j _=>by by_cases e:i=j <;> simp [de,e,h]
lemma potl (H:Facts):∀ᵐx:Cf 9,od (fun i j=>1/qq (d2 (x i) (x j)))/2-∑i,UU (x i)-∑i,Hd (x i)+K0≤(mol (-2.5) 0 5.5).potential x:=by
  have n (i j:Fin 9):∀ᵐx:Cf 9,i≠j→x i≠x j:=by
    by_cases e:i=j;/-> e : i = j -/ simp [e]
    --> e : ¬i = j
    have:=Measure.addHaar_submodule (volume:Measure (Cf 9)) (LinearMap.eqLocus (LinearMap.proj i:Cf 9→ₗ[ℝ]Space) (LinearMap.proj j)) fun h=>by
      --> h : (LinearMap.proj i).eqLocus (LinearMap.proj j) = ⊤  ⊢ False
      have:=Submodule.eq_top_iff'.1 h (Pi.single i (ee 0));/-> this : Pi.single i (ee 0) ∈ (LinearMap.proj i).eqLocus (LinearMap.proj j) -/ simp [Ne.symm e] at this
    --> this : volume ↑((LinearMap.proj i).eqLocus (LinearMap.proj j)) = 0
    exact (measure_eq_zero_iff_ae_notMem.1 this).mono fun x h _=>h
  filter_upwards [ae_all_iff.2 fun i=>ae_all_iff.2 (n i),ae_all_iff.2 fun m=>aen (az (nz m))] with x p q
  --> x : Cf 9;  p : ∀ (i i_1 : Fin 9), i ≠ i_1 → x i ≠ x i_1
  --> q : ∀ (i : ℕ) (i_1 : Fin 9), 0 < ‖x i_1 - az (nz i)‖
  have a:=odl (a:=fun i j=>1/qq (d2 (x i) (x j))) (b:=fun i j=>1/‖x i-x j‖-ww (d2 (x i) (x j))+cc) fun i j n=>by
    --> i j : Fin 9;  n : i ≠ j  ⊢ 1 / qq (d2 (x i) (x j)) ≤ 1 / ‖x i - x j‖ - ww (d2 (x i) (x j)) + cc
    have:=qok H (norm_sub_pos_iff.2 (p i j n));rw [d2n,div_le_iff₀' this.1];/-> this : 0 < qq (‖x i - x j‖ ^ 2) ∧ 1 ≤ qq (‖x i - x j‖ ^ 2) * (1 / ‖x i - x j‖ - ww (‖x i - x j‖ ^ 2) + cc)  ⊢ 1 ≤ qq (‖x i - x j‖ ^ 2) * (1 / ‖x i - x j‖ - ww (‖x i - x j‖ ^ 2) + cc) -/ exact this.2
  --> a : (od fun i j => 1 / qq (d2 (x i) (x j))) ≤ od fun i j => 1 / ‖x i - x j‖ - ww (d2 (x i) (x j)) + cc
  conv_rhs at a=>rw [ode]
  --> a : … ≤ ∑ i, ∑ j, (… + cc) - ∑ i, (1 / ‖x i - x i‖ - ww (d2 (x i) (x i)) + cc)
  have b:= sum_le_sum (s:=univ) fun i _=>nuca H (x i) fun m=>q m i
  --> b : ∑ i, (4 * (1 / ‖x i - az (-2.5)‖) + 1 / ‖x i - az 0‖ + 4 * (1 / ‖x i - az 5.5‖)) ≤ ∑ i, (UU (x i) - Un (x i) + Uf (x i) + Hd (x i) + ∑ m ∈ range 3, eta m)
  have z (y):d2 y y=0:=by simp [d2]
  simp only [sum_add_distrib,sum_sub_distrib,z,sub_self,norm_zero,div_zero,sum_const,card_univ,Fintype.card_fin,nsmul_eq_mul,Nat.cast_ofNat] at a b
  --> a : … ≤ ∑ x_1, ∑ x_2, 1 / ‖x x_1 - x x_2‖ - ∑ x_1, ∑ x_2, ww (d2 (x x_1) (x x_2)) + 9 * (9 * cc) - (9 * 0 - 9 * ww 0 + 9 * cc)
  --> b : ∑ x_1, 4 * (1 / ‖x x_1 - az (-2.5)‖) + ∑ x_1, 1 / ‖x x_1 - az 0‖ + ∑ x_1, 4 * (1 / ‖x x_1 - az 5.5‖) ≤ ∑ x_1, UU (x x_1) - ∑ x_1, Un (x x_1) + ∑ x_1, Uf (x x_1) + ∑ x_1, Hd (x x_1) + 9 * ∑ m ∈ range 3, eta m
  rw [pote,half,K0,show nr (-2.5) 0 5.5=4/2.5+2+4/5.5 by norm_num [nr]];simp only [sum_add_distrib];/-> ⊢ … + (4 / 2.5 + 2 + 4 / 5.5 - 36 * cc - 4.5 * ww 0 - (∑ k ∈ range 2, kN k + ∑ k ∈ range 10, kF (2 + k)) / 2 - 9 * ∑ m ∈ range 3, eta m) ≤ (∑ i, ∑ j, 1 / ‖x i - x j‖) / 2 - (∑ x_1, 4 * (1 / ‖x x_1 - az (-2.5)‖) + ∑ x_1, 1 / ‖x x_1 - az 0‖ + ∑ x_1, 4 * (1 / ‖x x_1 - az 5.5‖)) + (4 / 2.5 + 2 + 4 / 5.5) -/ linarith only [a,b,onsa H x]
lemma avg (b:Fin 9→Fin 9→ℝ)(h:0≤∑σ:Equiv.Perm (Fin 9),b (σ 0) (σ 1)):0≤od b:=by
  have a:=odl (a:=fun _ _=>0) (b:=fun i j=>∑σ:Equiv.Perm (Fin 9),b (σ i) (σ j)) fun i j n=>by
    --> i j : Fin 9;  n : i ≠ j  ⊢ 0 ≤ ∑ σ, b (σ i) (σ j)
    obtain ⟨τ,rfl,rfl⟩:=ex2 n;rw [←Equiv.sum_comp (Equiv.mulRight τ)] at h;/-> τ : Pm;  h : 0 ≤ ∑ i, b (((Equiv.mulRight τ) i) 0) (((Equiv.mulRight τ) i) 1);  n : τ 0 ≠ τ 1  ⊢ 0 ≤ ∑ σ, b (σ (τ 0)) (σ (τ 1)) -/ simpa only [Equiv.coe_mulRight,Equiv.Perm.mul_apply] using h
  --> a : (od fun x x_1 => 0) ≤ od fun i j => ∑ σ, b (σ i) (σ j)
  simp only [od,mul_zero,sum_const_zero,mul_sum] at a;rw [rot] at a
  --> a : 0 ≤ ∑ k, ∑ i, ∑ j, (1 - de i j) * b (k i) (k j)
  by_contra! c;refine a.not_gt (sum_neg (fun σ _=>lt_of_eq_of_lt ?_ c) univ_nonempty)
  --> c : od b < 0;  σ : Equiv.Perm (Fin 9);  x✝ : σ ∈ univ
  --> ⊢ ∑ i, ∑ j, (1 - de i j) * b (σ i) (σ j) = od b
  exact Fintype.sum_equiv σ _ _ fun i=>Fintype.sum_equiv σ _ _ fun j=>by simp [de]
def o1 (f:Cf 9→ℝ)(i:Fin 9)(x:Cf 9):=ka/2*∑k,dd i k f x^2+(0.135-UU (x i))*f x^2
def o2 (f:Cf 9→ℝ)(i j:Fin 9)(x:Cf 9):=1/qq (d2 (x i) (x j))*f x^2
lemma qqc (H:Facts){X}[TopologicalSpace X]{a b:X→Space}(_:Continuous a)(_:Continuous b):Continuous fun x=>1/qq (d2 (a x) (b x)):=continuous_const.div (by simp only [qq,d2n];fun_prop) fun _=>(qqp H _ _).ne'
lemma o1i (H:Facts){f}(F:Te f)(i):Integrable (o1 f i):=((F.ki i).cm _).1.add (F.sq.mi (continuous_const.sub ((UUn H).b.c.comp (continuous_apply i))))
lemma o2i (H:Facts){f}(F:Te f)(i j):Integrable (o2 f i j):=F.sq.mi (qqc H (continuous_apply i) (continuous_apply j))
lemma chL (H:Facts)(p):MemLp (ch0 p) 2:=(memLp_two_iff_integrable_sq (ch0N H p).i.1).2 (by simpa only [sq] using ((ch0N H p).mul (ch0N H p)).i)
lemma cci {n}{f g:Cf n→ℝ}(a:Cc f)(b:Cc g):HI (fun x=>f x*g x) (∫x,f x*g x):=hi ((a.1.mul b.1).integrable_of_hasCompactSupport b.2.mul_left)
lemma sl1 (H:Facts){f:Cf 9→ℝ}(F:Te f):∑p:Fin 64,∑q:Fin 64,oA p q*(∫y,ann (ch0 p) f y*ann (ch0 q) f y)≤∫x,o1 f 0 x:=by
  have C:Cc f:=⟨F.s.continuous,F.k⟩
  refine (HI.su fun p:Fin 64=>HI.su fun q:Fin 64=>(cci (C.an (chL H p)) (C.an (chL H q))).cm (oA p q)).le (hi (o1i H F 0)).sl fun y=>?_
  --> y : Cf 8
  --> ⊢ ∑ i, ∑ i_1, oA ↑i ↑i_1 * (ann (ch0 ↑i) f y * ann (ch0 ↑i_1) f y) ≤ ∫ (x : Space), o1 f 0 (cs x y)
  have n {g:Cf 9→ℝ}(G:Te g):Ni fun x=>g (cs x y):=by
    have c:=Cc.sl (f:=g) ⟨G.s.continuous,G.k⟩ y;/-> c : Cc fun x => g (cs x y) -/ exact ⟨⟨c.1,c.1.bounded_above_of_compact_support c.2⟩,c.1.integrable_of_hasCompactSupport c.2⟩
  have d:Differentiable ℝ fun x=>f (cs x y):=F.d.comp (differentiable_pi.2 fun i=>by refine Fin.cases ?_ (fun j=>?_) i <;> simp [cs])
  have p (k):pd k (fun x=>f (cs x y))=fun x=>dd 0 k f (cs x y):=funext fun x=>linee d (by
    --> k : Fin 3;  x : Space  ⊢ HasDerivAt (fun t => f (cs (x + t • ee k) y)) (dd 0 k f (cs x y)) 0
    have e (t:ℝ):cs (x+t•ee k) y=cs x y+t•(Pi.single 0 (ee k):Cf 9):=by funext i;/-> i : Fin (8 + 1)  ⊢ cs (x + t • ee k) y i = (cs x y + t • Pi.single 0 (ee k)) i -/ refine Fin.cases ?_ (fun j=>?_) i <;> simp [cs]
    simpa only [e,zero_smul,add_zero,dd] using lined F.d (cs x y) (Pi.single 0 (ee k)) 0)
  have:=oneb H ⟨d,n F,fun k=>by rw [p];/-> k : Fin 3  ⊢ Ni fun x => dd 0 k f (cs x y) -/ exact n (F.pd _)⟩
  --> this : ∑ p ∈ range 64, ∑ q ∈ range 64, oA p q * ((IP (chi p) fun x => f (cs x y)) * IP (chi q) fun x => f (cs x y)) ≤ ∫ (x : Space), ka / 2 * gr (fun x => f (cs x y)) x + (0.135 - UU x) * f (cs x y) ^ 2
  simp only [sum_range,gr,p,←sq] at this;/-> this : ∑ i, ∑ i_1, oA ↑i ↑i_1 * ((IP (chi ↑i) fun x => f (cs x y)) * IP (chi ↑i_1) fun x => f (cs x y)) ≤ ∫ (x : Space), ka / 2 * ∑ x_1, dd 0 x_1 f (cs x y) ^ 2 + (0.135 - UU x) * f (cs x y) ^ 2 -/ exact this
lemma sl2 (H:Facts){f:Cf 9→ℝ}(F:Te f):2*∑p:Fin 64,∑q:Fin 64,∑r:Fin 64,∑s:Fin 64,-WW (p.val*64+q.val) (r.val*64+s.val)/2*(∫y,ann (ch0 q) (ann (ch0 p) f) y*ann (ch0 s) (ann (ch0 r) f) y)≤∫x,o2 f 0 1 x:=by
  have C:Cc f:=⟨F.s.continuous,F.k⟩
  have c (p q):=(C.an (chL H p)).an (chL H q)
  --> c : ∀ (p q : ℕ), Cc (ann (ch0 q) (ann (ch0 p) f))
  refine ((HI.su fun p:Fin 64=>HI.su fun q:Fin 64=>HI.su fun r:Fin 64=>HI.su fun s:Fin 64=>(cci (c p q) (c r s)).cm (-WW (p.val*64+q.val) (r.val*64+s.val)/2)).cm 2).le (hi (o2i H F 0 1)).sl.sl fun y=>?_
  --> y : Cf 7
  --> ⊢ 2 * ∑ i, ∑ i_1, ∑ i_2, ∑ i_3, -WW (↑i * 64 + ↑i_1) (↑i_2 * 64 + ↑i_3) / 2 * (ann (ch0 ↑i_1) (ann (ch0 ↑i) f) y * ann (ch0 ↑i_3) (ann (ch0 ↑i_2) f) y) ≤ ∫ (x : Space) (x_1 : Space), o2 f 0 1 (cs x_1 (cs x y))
  have g:Continuous fun x:Space×Space=>f (cs x.1 (cs x.2 y)):=C.1.comp (csc.comp (continuous_fst.prodMk (csc.comp (continuous_snd.prodMk continuous_const))))
  have k:HasCompactSupport fun x:Space×Space=>f (cs x.1 (cs x.2 y)):=.intro (IsCompact.image F.k (f:=fun x:Cf 9=>(x 0,x 1)) (by fun_prop)) fun x h=>by_contra fun n=>h ⟨_,subset_tsupport f n,rfl⟩
  have i {w:Space×Space→ℝ}(W:Continuous w):HI (fun x=>w x*f (cs x.1 (cs x.2 y))) (∫b,∫a,w (a,b)*f (cs a (cs b y))):=by
    have:Integrable fun x=>w x*f (cs x.1 (cs x.2 y)):=(W.mul g).integrable_of_hasCompactSupport k.mul_left
    exact ⟨this,integral_prod_symm _ this⟩
  refine le_trans (le_of_eq ?_) (twob H (f:=fun x=>f (cs x.1 (cs x.2 y))) (v:=fun i=>ann (ch0 (i%64)) (ann (ch0 (i/64)) f) y) (fun j=>(i (w:=ch2 j) ((ch0N H _).b.c.fst'.mul (ch0N H _).b.c.snd')).eq (fun _=>rfl) ?_) ((i (w:=fun x=>1/qq (d2 x.1 x.2)*f (cs x.1 (cs x.2 y))) ((qqc H continuous_fst continuous_snd).mul g)).eq (fun x=>by ring) ?_))
  --> ⊢ … = -bf 4096 (fun i => ann (ch0 (i % 64)) (ann (ch0 (i / 64)) f) y) (fun i => ann (ch0 (i % 64)) (ann (ch0 (i / 64)) f) y) WW
  · simp only [bf,s64,d64,m64,mul_sum,←sum_neg_distrib];sd;/-> x✝⁷ : Fin 64;  x✝⁶ : x✝⁷ ∈ univ;  x✝⁵ : Fin 64;  x✝⁴ : x✝⁵ ∈ univ;  x✝³ : Fin 64;  x✝² : x✝³ ∈ univ;  x✝¹ : Fin 64;  x✝ : x✝¹ ∈ univ  ⊢ 2 * (-WW (↑x✝⁷ * 64 + ↑x✝⁵) (↑x✝³ * 64 + ↑x✝¹) / 2 * (ann (ch0 ↑x✝⁵) (ann (ch0 ↑x✝⁷) f) y * ann (ch0 ↑x✝¹) (ann (ch0 ↑x✝³) f) y)) = -(ann (ch0 ↑x✝⁵) (ann (ch0 ↑x✝⁷) f) y * (ann (ch0 ↑x✝¹) (ann (ch0 ↑x✝³) f) y * WW (↑x✝⁷ * 64 + ↑x✝⁵) (↑x✝³ * 64 + ↑x✝¹))) -/ ring
  --> j : ℕ
  --> ⊢ ∫ (b : Space) (a : Space), ch2 j (a, b) * f (cs a (cs b y)) = ann (ch0 (j % 64)) (ann (ch0 (j / 64)) f) y
  · simp only [ann,ch2,←integral_const_mul,mul_assoc,mul_left_comm]
  --> ⊢ ∫ (b : Space) (a : Space), 1 / qq (d2 (a, b).1 (a, b).2) * f (cs (a, b).1 (cs (a, b).2 y)) * f (cs a (cs b y)) = …
  · simp only [o2,sq,mul_assoc];/-> ⊢ ∫ (b : Space) (a : Space), 1 / qq (d2 a b) * (f (cs a (cs b y)) * f (cs a (cs b y))) = ∫ (x : Space) (x_1 : Space), 1 / qq (d2 (cs x_1 (cs x y) 0) (cs x_1 (cs x y) 1)) * (f (cs x_1 (cs x y)) * f (cs x_1 (cs x y))) -/ rfl
lemma lower (H:Facts){f}(S:(mol (-2.5) 0 5.5).IsState f):low≤(mol (-2.5) 0 5.5).energy f:=by
  have F:Te f:=⟨S.1,S.2.1⟩
  have N:HI (fun x=>f x^2) 1:=⟨F.sq.i,S.2.2.2⟩
  have pi (σ:Equiv.Perm (Fin 9))(g:Cf 9→ℝ):∫x:Cf 9,g (x∘σ)=∫x,g x:=(pmp σ).integral_comp' g
  have a:=avg (fun i j=>9*(∫x,o1 f i x)+36*(∫x,o2 f i j x)-E0) (by
    --> ⊢ 0 ≤ ∑ σ, (((9 * ∫ (x : Cf 9), o1 f (σ 0) x) + 36 * ∫ (x : Cf 9), o2 f (σ 0) (σ 1) x) - E0)
    rw [←Equiv.sum_comp (Equiv.inv _)]
    --> ⊢ 0 ≤ ∑ i, (((9 * ∫ (x : Cf 9), o1 f (((Equiv.inv (Equiv.Perm (Fin 9))) i) 0) x) + 36 * ∫ (x : Cf 9), o2 f (((Equiv.inv (Equiv.Perm (Fin 9))) i) 0) (((Equiv.inv (Equiv.Perm (Fin 9))) i) 1) x) - E0)
    refine (many (duok H) (fun p=>ch0 p) (fun p=>chL H p) (sok H) F S.2.2.1).trans (sum_le_sum fun σ _=>?_)
    --> σ : Equiv.Perm (Fin (8 + 1));  x✝ : σ ∈ univ  ⊢ (long)
    have n:∫x,pe σ f x*pe σ f x=1:=by simp only [←sq];/-> ⊢ ∫ (x : Cf (8 + 1)), pe σ f x ^ 2 = 1 -/ exact (pi σ fun x=>f x^2).trans N.2
    have d (k x):dd 0 k (pe σ f) x=dd (σ⁻¹ 0) k f (x∘σ):=linee (F.pe σ).d (by
      --> k : Fin 3;  x : Cf (8 + 1)
      --> ⊢ HasDerivAt (fun t => pe σ f (x + t • Pi.single 0 (ee k))) (dd (σ⁻¹ 0) k f (x ∘ ⇑σ)) 0
      have e (t:ℝ):(x+t•(Pi.single 0 (ee k):Cf 9))∘σ=x∘σ+t•(Pi.single (σ⁻¹ 0) (ee k):Cf 9):=by funext i;/-> i : Fin (8 + 1)  ⊢ ((x + t • Pi.single 0 (ee k)) ∘ ⇑σ) i = (x ∘ ⇑σ + t • Pi.single (σ⁻¹ 0) (ee k)) i -/ simp [Pi.single_apply,Equiv.eq_symm_apply]
      simpa only [pe,e,zero_smul,add_zero,dd] using lined F.d (x∘σ) (Pi.single (σ⁻¹ 0) (ee k)) 0)
    have u:∫x,o1 (pe σ f) 0 x=∫x,o1 f (σ⁻¹ 0) x:=by rw [←pi σ (o1 f _)];/-> ⊢ ∫ (x : Cf 9), o1 (pe σ f) 0 x = ∫ (x : Cf 9), o1 f (σ⁻¹ 0) (x ∘ ⇑σ) -/ simp [o1,d,pe]
    have v:∫x,o2 (pe σ f) 0 1 x=∫x,o2 f (σ⁻¹ 0) (σ⁻¹ 1) x:=by rw [←pi σ (o2 f _ _)];/-> ⊢ ∫ (x : Cf 9), o2 (pe σ f) 0 1 x = ∫ (x : Cf 9), o2 f (σ⁻¹ 0) (σ⁻¹ 1) (x ∘ ⇑σ) -/ simp [o2,pe]
    simp only [n,Equiv.inv_apply];/-> ⊢ ((9 * ∑ p, ∑ q, oA ↑p ↑q * ∫ (y : Cf 8), ann (ch0 ↑p) (pe σ f) y * ann (ch0 ↑q) (pe σ f) y) + 72 * ∑ p, ∑ q, ∑ r, ∑ s, -WW (↑p * 64 + ↑q) (↑r * 64 + ↑s) / 2 * ∫ (y : Cf 7), ann (ch0 ↑q) (ann (ch0 ↑p) (pe σ f)) y * ann (ch0 ↑s) (ann (ch0 ↑r) (pe σ f)) y) - E0 * 1 ≤ ((9 * ∫ (x : Cf 9), o1 f (σ⁻¹ 0) x) + 36 * ∫ (x : Cf 9), o2 f (σ⁻¹ 0) (σ⁻¹ 1) x) - E0 -/ linarith only [u,v,sl1 H (F.pe σ),sl2 H (F.pe σ)])
  --> a : 0 ≤ od fun i j => ((9 * ∫ (x : Cf 9), o1 f i x) + 36 * ∫ (x : Cf 9), o2 f i j x) - E0
  choose u U L using fun i m=>F.ha i (az (nz m))
  --> u : Fin 9 → ℕ → ℝ
  --> U : ∀ (i : Fin 9) (m : ℕ), HI (fun x => 1 / ‖x i - az (nz m)‖ ^ 2 * f x ^ 2) (u i m)
  --> L : ∀ (i : Fin 9) (m : ℕ), u i m ≤ 4 * ki i f
  have b:=(((((HI.su fun i=>(hi (o1i H F i)).sub ((F.ki i).cm (ka/2))).add ((HI.su fun i=>HI.su fun j=>(hi (o2i H F i j)).cm (1-de i j)).cm (1/2))).sub (HI.su fun i=>HI.sum (range 3) fun m _=>(U i m).cm (nP m))).add (N.cm (K0-9*0.135)))).lae (F.pot (-2.5) 0 5.5) ((potl H).mono fun x h=>by
    --> x : Cf 9
    --> h : (od fun i j => 1 / qq (d2 (x i) (x j))) / 2 - ∑ i, UU (x i) - ∑ i, Hd (x i) + K0 ≤ (mol (-2.5) 0 5.5).potential x
    --> ⊢ ∑ i, (o1 f i x - ka / 2 * ∑ k, dd i k f x ^ 2) + 1 / 2 * ∑ i, ∑ i_1, (1 - de i i_1) * o2 f i i_1 x - ∑ i, ∑ i_1 ∈ range 3, nP i_1 * (1 / ‖x i - az (nz i_1)‖ ^ 2 * f x ^ 2) + (K0 - 9 * 0.135) * f x ^ 2 ≤ (mol (-2.5) 0 5.5).potential x * f x ^ 2
    refine le_trans (le_of_eq ?_) (mul_le_mul_of_nonneg_right h (sq_nonneg _))
    --> ⊢ … = ((od fun i j => 1 / qq (d2 (x i) (x j))) / 2 - ∑ i, UU (x i) - ∑ i, Hd (x i) + K0) * f x ^ 2
    simp only [o1,o2,od,Hd,add_sub_cancel_left,←mul_assoc,←sum_mul]
    --> ⊢ (∑ i, (0.135 - UU (x i))) * f x ^ 2 + (1 / 2 * ∑ i, ∑ i_1, (1 - de i i_1) * (1 / qq (d2 (x i) (x i_1)))) * f x ^ 2 - (∑ i, ∑ i_1 ∈ range 3, nP i_1 * (1 / ‖x i - az (nz i_1)‖ ^ 2)) * f x ^ 2 + (K0 - 9 * 0.135) * f x ^ 2 = ((∑ x_1, ∑ x_2, (1 - de x_1 x_2) * (1 / qq (d2 (x x_1) (x x_2)))) / 2 - ∑ i, UU (x i) - ∑ i, ∑ m ∈ range 3, nP m * (1 / ‖x i - az (nz m)‖ ^ 2) + K0) * f x ^ 2
    simp only [sum_sub_distrib,sum_const,card_univ,Fintype.card_fin];/-> ⊢ (9 • 0.135 - ∑ x_1, UU (x x_1)) * f x ^ 2 + … - … + (K0 - 9 * 0.135) * f x ^ 2 = (… - ∑ x_1, UU (x x_1) - … + K0) * f x ^ 2 -/ ring)
  --> b : (∑ i, ((∫ (x : Cf 9), o1 f i x) - ka / 2 * ki i f) + 1 / 2 * ∑ i, ∑ i_1, (1 - de i i_1) * ∫ (x : Cf 9), o2 f i i_1 x) - ∑ i, ∑ i_1 ∈ range 3, nP i_1 * u i i_1 + (K0 - 9 * 0.135) * 1 ≤ (mol (-2.5) 0 5.5).energy f - 1 / 2 * ∑ i, ki i f
  have c:∑i,∑m∈range 3,nP m*u i m≤∑i,0.000036*ki i f:= sum_le_sum fun i _=>by norm_num [sum_range_succ,nP];/-> i : Fin 9;  x✝ : i ∈ univ  ⊢ 7 / 2500000 * u i 0 + 17 / 5000000 * u i 1 + 7 / 2500000 * u i 2 ≤ 9 / 250000 * ki i f -/ linarith only [L i 0,L i 1,L i 2]
  have e:=ode fun i j=>∫x,o2 f i j x
  --> e : (od fun i j => ∫ (x : Cf 9), o2 f i j x) = (∑ i, ∑ j, ∫ (x : Cf 9), o2 f i j x) - ∑ i, ∫ (x : Cf 9), o2 f i i x
  rw [od] at e
  --> e : ∑ i, ∑ j, (1 - de i j) * ∫ (x : Cf 9), o2 f i j x = …
  simp only [ode,sum_add_distrib,sum_sub_distrib,←mul_sum,sum_const,card_univ,Fintype.card_fin,nsmul_eq_mul,Nat.cast_ofNat,ka] at a b c
  --> a : 0 ≤ (9 * (9 * ∑ i, ∫ (x : Cf 9), o1 f i x) + 36 * ∑ i, ∑ i_1, ∫ (x : Cf 9), o2 f i i_1 x) - 9 * (9 * E0) - (((9 * ∑ i, ∫ (x : Cf 9), o1 f i x) + 36 * ∑ i, ∫ (x : Cf 9), o2 f i i x) - 9 * E0)
  --> b : ((∑ x, ∫ (x_1 : Cf 9), o1 f x x_1) - 0.999928 / 2 * ∑ i, ki i f + …) - … + (K0 - 9 * 0.135) * 1 ≤ …
  --> c : ∑ i, ∑ m ∈ range 3, nP m * u i m ≤ 36e-6 * ∑ i, ki i f
  linarith only [a,b,c,e,H.low]
lemma final (H:Facts):Claim low∧¬Claim upp:=by
  obtain ⟨V,p,-⟩:= patch H H.u3.2.2.2.2 (z:=0) (y:=0) (by simpa using (H.u1 0 H.u3.2.2.2.2).2.2.2.1.le)
  --> V : ℝ;  p : Up 0 0 (uD 0) (uT 0) V
  have l:low≤energyAt (2.5,5.5):=by
    refine le_csInf ?_ (by rintro _ ⟨f,S,rfl⟩;/-> f : (Fin 9 → Space) → ℝ;  S : f ∈ {ψ | (molecule 9 5 [(4, !₂[0, 0, -(2.5, 5.5).1]), (1, !₂[0, 0, 0]), (4, !₂[0, 0, (2.5, 5.5).2])]).IsState ψ}  ⊢ low ≤ (molecule 9 5 [(4, !₂[0, 0, -(2.5, 5.5).1]), (1, !₂[0, 0, 0]), (4, !₂[0, 0, (2.5, 5.5).2])]).energy f -/ exact lower H S)
    --> ⊢ ((molecule 9 5 [(4, !₂[0, 0, -(2.5, 5.5).1]), (1, !₂[0, 0, 0]), (4, !₂[0, 0, (2.5, 5.5).2])]).energy '' {ψ | (molecule 9 5 [(4, !₂[0, 0, -(2.5, 5.5).1]), (1, !₂[0, 0, 0]), (4, !₂[0, 0, (2.5, 5.5).2])]).IsState ψ}).Nonempty
    by_contra n;have:=(upper H).source_mem.2
    --> n : ¬((molecule 9 5 [(4, !₂[0, 0, -(2.5, 5.5).1]), (1, !₂[0, 0, 0]), (4, !₂[0, 0, (2.5, 5.5).2])]).energy '' {ψ | (molecule 9 5 [(4, !₂[0, 0, -(2.5, 5.5).1]), (1, !₂[0, 0, 0]), (4, !₂[0, 0, (2.5, 5.5).2])]).IsState ψ}).Nonempty
    --> this : energyAt (2.5, 5.5) ≤ upp - 1e-7  ⊢ False
    rw [energyAt,Particles.groundEnergy,Set.not_nonempty_iff_eq_empty.1 n] at this;/-> this : sInf ∅ ≤ upp - 1e-7 -/ norm_num [upp] at this
  have b:low∈lowerBounds {h|JoinedIn {x∈{r:ℝ×ℝ|0< r.1∧0< r.2}|energyAt x≤h} (2.5,5.5) (5.5,2.5)}:=fun h j=>l.trans (JoinedIn.source_mem j).2
  refine ⟨le_csInf ⟨_,upper H⟩ b,fun c=>?_⟩
  --> c : Claim upp  ⊢ False
  have:quantity≤upp-0.0000001:=csInf_le ⟨_,b⟩ (upper H)
  unfold Claim at c;/-> c : upp ≤ quantity -/ linarith
end P
end

theorem main : Facts → Claim (-30.36131) ∧ ¬Claim (-29.8247) := by
  intro H
  --> H : Facts
  have a : Numerics.low = -30.36131 := by norm_num [Numerics.low]
  have b : Numerics.upp = -29.8247 := by norm_num [Numerics.upp]
  rw [←a,←b];/-> ⊢ Claim Numerics.low ∧ ¬Claim Numerics.upp -/ exact P.final H
```
